# HeSi¹³⁺: spin contact: bounds proved in Lean

## Problem

I want rigorous lower and upper bounds on the Fermi contact spin density in the lowest state of HeSi¹³⁺ with its nuclei 0.7 bohr apart, among the states with 2 of the 3 spins up. That is the density of spin-up electrons less that of spin-down electrons at the silicon nucleus at (0, 0, -0.087), in bohr⁻³. The Hamiltonian is the nonrelativistic Coulomb one, with fixed point nuclei, whose positions the Lean file below gives in bohr. If the lowest level is degenerate, I want the least value over its real wave functions.

## Result

The exact value is between -1510.9 and 5028.63.

## The claim in Lean 4

```lean
import Mathlib

open MeasureTheory

abbrev Space := EuclideanSpace ℝ (Fin 3)

/-- `N` quantum particles: their masses, their potential energy, and a condition on their wave function. -/
structure Particles (N : ℕ) where
  mass : Fin N → ℝ
  potential : (Fin N → Space) → ℝ
  Allowed : ((Fin N → Space) → ℝ) → Prop

def Particles.IsState {N : ℕ} (S : Particles N) (ψ : (Fin N → Space) → ℝ) : Prop :=
  ContDiff ℝ (⊤ : ℕ∞) ψ ∧ HasCompactSupport ψ ∧ S.Allowed ψ ∧ ∫ x, ψ x ^ 2 = 1

noncomputable def kinetic {N : ℕ} (mass : Fin N → ℝ) (ψ : (Fin N → Space) → ℝ)
    (x : Fin N → Space) : ℝ :=
  ∑ i, ∑ k, fderiv ℝ ψ x (Pi.single i (EuclideanSpace.single k 1)) ^ 2 / (2 * mass i)

noncomputable def Particles.energy {N : ℕ} (S : Particles N) (ψ : (Fin N → Space) → ℝ) : ℝ :=
  ∫ x, (kinetic S.mass ψ x + S.potential x * ψ x ^ 2)

noncomputable def Particles.groundEnergy {N : ℕ} (S : Particles N) : ℝ :=
  sInf (S.energy '' {ψ | S.IsState ψ})

/-- The Pauli principle for electrons, of which the first `up` have spin up and the rest spin down. -/
def Pauli {N : ℕ} (up : ℕ) (ψ : (Fin N → Space) → ℝ) : Prop :=
  ∀ i j : Fin N, i ≠ j → (i.val < up ↔ j.val < up) → ∀ x, ψ (x ∘ Equiv.swap i j) = -ψ x

/-- The Coulomb energy of electrons at `x`, among nuclei given as (charge, position). -/
noncomputable def coulomb {N : ℕ} (nuclei : List (ℝ × Space)) (x : Fin N → Space) : ℝ :=
  ∑ i, ((∑ j ∈ Finset.Iio i, 1 / ‖x i - x j‖) - (nuclei.map fun n => n.1 / ‖x i - n.2‖).sum)

/-- The Coulomb repulsion of the nuclei, with each pair counted once. -/
noncomputable def nuclearRepulsion : List (ℝ × Space) → ℝ
  | [] => 0
  | n :: rest => (rest.map fun m => n.1 * m.1 / ‖n.2 - m.2‖).sum + nuclearRepulsion rest

/-- `N` electrons, `up` of them with spin up, among fixed nuclei. -/
noncomputable def molecule (N up : ℕ) (nuclei : List (ℝ × Space)) : Particles N where
  mass _ := 1
  potential x := coulomb nuclei x + nuclearRepulsion nuclei
  Allowed := Pauli up

/-- The same particles, with a further condition on their wave function. -/
def Particles.restrict {N : ℕ} (S : Particles N) (P : ((Fin N → Space) → ℝ) → Prop) : Particles N :=
  { S with Allowed := fun ψ => S.Allowed ψ ∧ P ψ }

/-- The same particles, with `V` added to their potential energy. -/
def Particles.perturb {N : ℕ} (S : Particles N) (V : (Fin N → Space) → ℝ) : Particles N :=
  { S with potential := fun x => S.potential x + V x }

/-- The energy levels, by the min-max principle. They are counted from 0, with multiplicity. -/
noncomputable def Particles.level {N : ℕ} (S : Particles N) (k : ℕ) : ℝ :=
  sInf {E | ∃ ψ : Fin (k + 1) → (Fin N → Space) → ℝ, ∀ c : Fin (k + 1) → ℝ, ∑ a, c a ^ 2 = 1 →
    S.IsState (∑ a, c a • ψ a) ∧ S.energy (∑ a, c a • ψ a) ≤ E}

noncomputable def mean {N : ℕ} (f ψ : (Fin N → Space) → ℝ) : ℝ :=
  ∫ x, f x * ψ x ^ 2

/-- The value of `A` in the ground state, or its least value if there are several: the lower limit of
`A ψ` as the energy of `ψ` tends to the lowest. -/
noncomputable def Particles.groundValue {N : ℕ} (S : Particles N) (A : ((Fin N → Space) → ℝ) → ℝ) : ℝ :=
  sSup {a | ∃ ε > 0, ∀ ψ, S.IsState ψ → S.energy ψ ≤ S.groundEnergy + ε → a ≤ A ψ}

/-- The ground state's mean of a singular function, given as the limit of `f a` as `a` falls to 0. -/
noncomputable def Particles.singularMean {N : ℕ} (S : Particles N)
    (f : ℝ → (Fin N → Space) → ℝ) : ℝ :=
  Filter.liminf (fun a => S.groundValue (mean (f a))) (nhdsWithin 0 (Set.Ioi 0))

/-- As `a` falls to 0, `spike a ‖y‖` tends to Dirac's delta function in three dimensions. -/
noncomputable def spike (a r : ℝ) : ℝ :=
  3 * a ^ 2 / (4 * Real.pi * Real.sqrt (r ^ 2 + a ^ 2) ^ 5)

/-- The sum of `g` over the electrons with spin up, less its sum over those with spin down. -/
noncomputable def spinSum {N : ℕ} (up : ℕ) (g : Space → ℝ) (x : Fin N → Space) : ℝ :=
  ∑ i : Fin N, if i.val < up then g (x i) else -g (x i)

noncomputable def nuclei : List (ℝ × Space) :=
  [(14, !₂[0, 0, -0.087]), (2, !₂[0, 0, 0.613])]

noncomputable def quantity : ℝ :=
  (molecule 3 2 nuclei).singularMean fun a => spinSum 2 fun y => spike a ‖y - !₂[0, 0, -0.087]‖

def Claim (bound : ℝ) : Prop :=
  bound ≤ quantity
```

No numerical facts are assumed, so `Facts` below is just `True`.

## Proof

Comments that start with `-->` or `/->` are Lean's own output: what is new in the first goal and its hypotheses before the next tactic, apart from very long entries. In them, … is a subterm that hasn't changed since that goal or hypothesis was last shown.

```lean
open MeasureTheory Filter Topology Function
set_option maxHeartbeats 2000000
set_option maxRecDepth 10000
noncomputable def pe : List ℚ → ℝ → ℝ
  | [], _ => 0
  | a::l, z => a+z*pe l z
noncomputable def pd : List ℚ → ℝ → ℝ
  | [], _ => 0
  | _::l, z => pe l z+z*pd l z
noncomputable def rf (l : List ℚ) (n : ℕ) (z : ℝ) := pe l z/(4+z)^n
lemma rf_smooth (l n) (z:ℝ) (h:0≤z) : ContDiffAt ℝ (⊤:ℕ∞) (rf l n) z := by
  have : ContDiff ℝ (⊤:ℕ∞) (fun z => pe l z) := by
    induction l with
    --> ⊢ ContDiff ℝ ↑⊤ fun z => pe [] z
    | nil => exact contDiff_const
    --> a : ℚ;  ih : ContDiff ℝ ↑⊤ fun z => pe l z  ⊢ ContDiff ℝ ↑⊤ fun z => pe (a :: l) z
    | cons a l ih => exact contDiff_const.add (contDiff_id.mul ih)
  exact this.contDiffAt.div (by fun_prop) (by positivity)
lemma rf_deriv (l n) (z:ℝ) (h:0≤z) : HasDerivAt (rf l (n+1)) ((pd l z*(4+z)-(n+1)*pe l z)/(4+z)^(n+2)) z := by
  have : HasDerivAt (fun z => pe l z) (pd l z) z := by
    induction l with
    --> ⊢ HasDerivAt (fun z => pe [] z) (pd [] z) z
    | nil => exact hasDerivAt_const _ _
    --> a : ℚ;  ih : HasDerivAt (fun z => pe l z) (pd l z) z
    --> ⊢ HasDerivAt (fun z => pe (a :: l) z) (pd (a :: l) z) z
    | cons a l ih => exact (((hasDerivAt_id' z).mul ih).const_add (a:ℝ)).congr_deriv (by simp [pd])
  refine (this.div (((hasDerivAt_id' z).const_add 4).fun_pow (n+1)) (by positivity)).congr_deriv ?_
  --> ⊢ (pd l z * (4 + z) ^ (n + 1) - pe l z * (↑(n + 1) * (4 + z) ^ (n + 1 - 1) * 1)) / ((4 + z) ^ (n + 1)) ^ 2 = … / (4 + z) ^ (n + 2)
  simp; field_simp; /-> ⊢ (pd l z * (4 + z) ^ (n + 1) - pe l z * (↑n + 1) * (4 + z) ^ n) * (4 + z) ^ (n + 2) = ((4 + z) ^ (n + 1)) ^ 2 * (pd l z * (4 + z) - pe l z * (↑n + 1)) -/ ring
def lin (c : ℚ) : ℚ → List ℚ → List ℚ
  | a, [] => [a]
  | a, b::l => (a+c*b)::lin c b l
lemma lin_e (c a l z) : pe (lin c a l) z = a+(z+c)*pe l z := by
  induction l generalizing a with
  | nil => simp [lin,pe]
  | cons b l ih => simp [lin,pe,ih]; ring
def sh (c : ℚ) : List ℚ → List ℚ
  | [] => []
  | a::l => lin c a (sh c l)
lemma sh_e (c l) (z:ℝ) : pe (sh c l) (z-c) = pe l z := by
  induction l <;> simp [sh,pe,lin_e, *]
def lo (h : ℚ) : List ℚ → ℚ
  | [] => 0
  | a::l => a+h*min 0 (lo h l)
lemma lo_e (h:ℚ) (l) (z:ℝ) (h0:0≤z) (h1:z≤h) : lo h l ≤ pe l z := by
  induction l with
  | nil => simp [lo,pe]
  | cons b l ih =>
    simp [lo,pe]; nlinarith [min_le_left (0:ℝ) (lo h l),min_le_right (0:ℝ) (lo h l)]
def ck (l : List ℚ) : ℕ → ℚ → ℚ → Bool
  | 0,_,_ => false
  | n+1,a,b => decide (0≤lo (b-a) (sh a l)) || (ck l n a ((a+b)/2) && ck l n ((a+b)/2) b)
lemma ck_e (l n a b) (h:ck l n a b = true) (z:ℝ) (h0:a≤z) (h1:z≤b) : 0≤pe l z := by
  induction n generalizing a b with
  --> h : ck l 0 a b = true
  | zero => simp [ck] at h
  | succ n ih =>
    --> ih : ∀ (a b : ℚ), ck l n a b = true → ↑a ≤ z → z ≤ ↑b → 0 ≤ pe l z;  h : ck l (n + 1) a b = true
    simp [ck] at h
    --> h : 0 ≤ lo (b - a) (sh a l) ∨ ck l n a ((a + b) / 2) = true ∧ ck l n ((a + b) / 2) b = true
    rcases h with h|h
    --> h : 0 ≤ lo (b - a) (sh a l)
    · rw [← sh_e a]; /-> ⊢ 0 ≤ pe (sh a l) (z - ↑a) -/ exact le_trans (by exact_mod_cast h) (lo_e (b-a) _ _ (by linarith) (by simpa))
    --> h : ck l n a ((a + b) / 2) = true ∧ ck l n ((a + b) / 2) b = true
    · rcases le_total z (((a+b)/2:ℚ):ℝ) with g|g
      --> g : z ≤ ↑((a + b) / 2)
      exacts [ih _ _ h.1 h0 g,ih _ _ h.2 g h1]
lemma pe_pos (l:List ℚ) (h:∀a∈l,0≤a) (z:ℝ) (hz:0≤z) : 0≤pe l z := by
  induction l with
  | nil => simp [pe]
  | cons b l ih => simp at h; have := ih h.2; have := h.1; simp only [pe]; positivity
lemma rf_pos (l n) (h:ck l 30 0 4096 = true ∧ ∀a∈sh 4096 l,0≤a) (z:ℝ) (hz:0≤z) : 0≤rf l n z := by
  refine div_nonneg ?_ (by positivity)
  --> ⊢ 0 ≤ pe l z
  rcases le_total z 4096 with g|g
  --> g : z ≤ 4096
  · exact ck_e _ _ _ _ h.1 z (by simpa) (by simpa)
  --> g : 4096 ≤ z
  · rw [← sh_e 4096]; /-> ⊢ 0 ≤ pe (sh 4096 l) (z - ↑4096) -/ exact pe_pos _ h.2 _ (by simpa)
lemma rf_pos' (l n) (h:ck l 30 0 (183/100) = true) (z:ℝ) (hz:0≤z) (g:z≤183/100) : 0≤rf l n z :=
  div_nonneg (ck_e _ _ _ _ h z (by simpa) (by simpa)) (by positivity)
structure Cert (e C η : ℝ) where
  (w q A w' q' A' : ℝ → ℝ)
  sw : ∀z:ℝ,0≤z → ContDiffAt ℝ (⊤:ℕ∞) w z
  sq : ∀z:ℝ,0≤z → ContDiffAt ℝ (⊤:ℕ∞) q z
  sA : ∀z:ℝ,0≤z → ContDiffAt ℝ (⊤:ℕ∞) A z
  dw : ∀z:ℝ,0≤z → HasDerivAt w (w' z) z
  dq : ∀z:ℝ,0≤z → HasDerivAt q (q' z) z
  dA : ∀z:ℝ,0≤z → HasDerivAt A (A' z) z
  hA : ∀z:ℝ,0≤z → A z = w' z*z^5/8
  c0 : ∀z:ℝ,0≤z → 0≤w z-1/10^9
  c1 : ∀z:ℝ,0≤z → 0≤q z-14*w z
  c2 : ∀z:ℝ,0≤z → 0≤q' z+z-z
  c3 : ∀z:ℝ,0≤z → 0≤2*w z*(3*A z-A' z*z/2+(q z-14*w z)*z^2-q' z*z^3/4+e*w z+C)-q z^2
  c4 : ∀z:ℝ,0≤z → 0≤A' z*z^5/2-3*z^10/4+10^40
  c5 : ∀z:ℝ,0≤z → z≤183/100 → 0≤η-w z
noncomputable def certU : Cert (-501/100) 7866 (1/5) where
  w := (rf [10429661184/390625,281339741863936/1953125,-3279154191925248/1953125,… (a table of numbers)
noncomputable def certD : Cert (6699/100) 4715 (339/1000) where
  w := (rf [52362739712/1953125,66480759898112/1953125,-1203242356965376/195… (a table of numbers)
section
variable {X : Type} [NormedAddCommGroup X] [NormedSpace ℝ X]
local notation "Sm" => ContDiff ℝ ((⊤:ℕ∞):WithTop ℕ∞)
noncomputable def dd (f : X → ℝ) (v x : X) : ℝ := fderiv ℝ f x v
@[fun_prop] lemma dd_c {f : X → ℝ} (h:Sm f) (v) : Continuous (fun x => dd f v x) :=
  (h.continuous_fderiv (by simp)).clm_apply continuous_const
lemma dd_mul {f g : X → ℝ} (h:Sm f) (k:Sm g) (v x) : dd (fun x => f x*g x) v x = f x*dd g v x+g x*dd f v x := by
  simp [dd,fderiv_fun_mul (h.differentiable (by simp) x) (k.differentiable (by simp) x)]
lemma dd_comp {f : X → ℝ} (h:Sm f) {g:ℝ→ℝ} {g' x} (k:HasDerivAt g g' (f x)) (v) : dd (fun x => g (f x)) v x = g'*dd f v x :=
  congrArg (· v) (k.comp_hasFDerivAt x (h.differentiable (by simp) x).hasFDerivAt).fderiv
lemma off {f:X→ℝ} {x} (h:x∉tsupport f) : f x=0 ∧ ∀v,dd f v x=0 :=
  ⟨image_eq_zero_of_notMem_tsupport h,by simp [dd,fderiv_of_notMem_tsupport ℝ h]⟩
lemma cs {f g:X→ℝ} (h:HasCompactSupport f) (k:∀x,f x=0 → (∀v,dd f v x=0) → g x=0) : HasCompactSupport g :=
  HasCompactSupport.intro h fun x hx => k x (off hx).1 (off hx).2
end
notation "Smo" => ContDiff ℝ ((⊤:ℕ∞):WithTop ℕ∞)
section
variable {X : Type} [MeasureSpace X] {f g : X → ℝ} {a b : ℝ}
def HI (f:X→ℝ) (a:ℝ) := Integrable f ∧ ∫x,f x=a
lemma hi (h:Integrable f) : HI f (∫x,f x) := ⟨h,rfl⟩
lemma HI.add (h:HI f a) (k:HI g b) : HI (fun x=>f x+g x) (a+b) := ⟨h.1.add k.1,by rw [integral_add h.1 k.1,h.2,k.2]⟩
lemma HI.mul (h:HI f a) (c:ℝ) : HI (fun x=>c*f x) (c*a) := ⟨h.1.const_mul c,by rw [integral_const_mul,h.2]⟩
lemma HI.le (h:HI f a) (k:HI g b) (l:∀ᵐ x,f x ≤ g x) : a ≤ b := h.2 ▸ k.2 ▸ integral_mono_ae h.1 k.1 l
lemma HI.le' (h:HI f a) (k:HI g b) (l:∀x,f x ≤ g x) : a ≤ b := h.le k (.of_forall l)
lemma HI.cg (h:HI f a) (l:∀ᵐ x,f x=g x) : HI g a := ⟨h.1.congr l,(integral_congr_ae l).symm.trans h.2⟩
end
noncomputable def ee (k:Fin 3) : Space := EuclideanSpace.single k 1
macro "csp " h:term : tactic => `(tactic| exact cs $h (fun x h1 h2 => by simp [h1,h2]))
macro "intg " h:term : tactic => `(tactic| exact Continuous.integrable_of_hasCompactSupport (by fun_prop) (by csp $h))
lemma kerr : ∃K:Space→ℝ,Integrable K ∧ ∀x,0 ≤ K x ∧ 1/‖x‖ ≤ 1+K x := by
  refine ⟨fun x=>Real.exp (1-‖x‖^2)/‖x‖,?_,fun x=>⟨by positivity,?_⟩⟩
  --> ⊢ Integrable (fun x => Real.exp (1 - ‖x‖ ^ 2) / ‖x‖) volume
  · rw [integrable_fun_norm_addHaar volume (f:=fun r=>Real.exp (1-r^2)/r)]
    --> ⊢ IntegrableOn (fun y => y ^ (Module.finrank ℝ Space - 1) • (Real.exp (1 - y ^ 2) / y)) (Set.Ioi 0) volume
    refine ((integrable_mul_exp_neg_mul_sq one_pos).const_mul (Real.exp 1)).integrableOn.congr_fun (fun r (h:0<r)=>?_) measurableSet_Ioi
    --> r : ℝ;  h : 0 < r
    --> ⊢ (fun x => Real.exp 1 * (x * Real.exp (-1 * x ^ 2))) r = r ^ (Module.finrank ℝ Space - 1) • (Real.exp (1 - r ^ 2) / r)
    simp [Real.exp_sub,Real.exp_neg]; /-> ⊢ Real.exp 1 * (r * (Real.exp (r ^ 2))⁻¹) = r ^ 2 * (Real.exp 1 / Real.exp (r ^ 2) / r) -/ field_simp
  --> x : Space  ⊢ 1 / ‖x‖ ≤ 1 + (fun x => Real.exp (1 - ‖x‖ ^ 2) / ‖x‖) x
  · rcases le_total ‖x‖ 1 with h|h
    --> h : ‖x‖ ≤ 1
    · refine le_add_of_nonneg_of_le zero_le_one ?_
      --> ⊢ 1 / ‖x‖ ≤ (fun x => Real.exp (1 - ‖x‖ ^ 2) / ‖x‖) x
      dsimp only; gcongr; /-> ⊢ 1 ≤ Real.exp (1 - ‖x‖ ^ 2) -/ exact Real.one_le_exp (by nlinarith [norm_nonneg x])
    --> h : 1 ≤ ‖x‖
    · exact le_add_of_le_of_nonneg (div_le_one_of_le₀ h (by simp)) (by positivity)
lemma ic {G:Space→ℝ} (c:Space) (h:Continuous G) (k:HasCompactSupport G) : Integrable fun x=>G x/‖x-c‖ := by
  obtain ⟨K,i,b⟩ := kerr
  --> K : Space → ℝ;  i : Integrable K volume;  b : ∀ (x : Space), 0 ≤ K x ∧ 1 / ‖x‖ ≤ 1 + K x
  obtain ⟨M,m⟩ := h.bounded_above_of_compact_support k
  --> M : ℝ;  m : ∀ (x : Space), ‖G x‖ ≤ M
  refine ((h.integrable_of_hasCompactSupport k).norm.add ((i.comp_sub_right c).const_mul M)).mono' (Measurable.aestronglyMeasurable (by fun_prop)) (.of_forall fun x=>?_)
  --> x : Space  ⊢ ‖G x / ‖x - c‖‖ ≤ ((fun a => ‖G a‖) + fun x => M * K (x - c)) x
  rw [norm_div,norm_norm,div_eq_mul_one_div,Pi.add_apply]
  --> ⊢ ‖G x‖ * (1 / ‖x - c‖) ≤ ‖G x‖ + M * K (x - c)
  nlinarith [b (x-c),m x,norm_nonneg (G x)]
lemma nsq (x c:Space) : ‖x-c‖^2=(x 0-c 0)^2+(x 1-c 1)^2+(x 2-c 2)^2 := by
  simp [EuclideanSpace.norm_sq_eq,Fin.sum_univ_three]
noncomputable def rd (c:Space) (G:Space→ℝ) (x:Space) := ∑k,(x k-c k)*dd G (ee k) x
lemma rd_mul {f g} (h:Smo f) (k:Smo g) (c x) : rd c (fun x=>f x*g x) x=f x*rd c g x+g x*rd c f x := by
  simp only [rd,dd_mul h k,Fin.sum_univ_three]; ring
lemma ibp {G} (c) (h:Smo G) (k:HasCompactSupport G) : HI (fun x=>3*G x+rd c G x) 0 := by
  have hc := h.continuous
  --> hc : Continuous G
  have H (j:Fin 3) : HI (fun x=>G x+(x j-c j)*dd G (ee j) x) 0 := by
    have i0 : Integrable G := by intg k
    have i1 : Integrable fun x:Space=>(x j-c j)*dd G (ee j) x := by intg k
    have d (x:Space) : fderiv ℝ (fun x:Space=>x j-c j) x (ee j)=1 := by
      erw [((EuclideanSpace.proj (𝕜:=ℝ) j).hasFDerivAt.sub_const (c j)).fderiv]; /-> ⊢ (EuclideanSpace.proj j) (ee j) = 1 -/ simp [ee]
    have := integral_mul_fderiv_eq_neg_fderiv_mul_of_integrable (μ:=volume) (f:=fun x:Space=>x j-c j) (g:=G) (v:=ee j) (by simpa only [d,one_mul]) i1 (by intg k) (by intros; fun_prop) (fun x _=>h.differentiable (by simp) x)
    --> this : ∫ (x : Space), (x.ofLp j - c.ofLp j) * (fderiv ℝ G x) (ee j) = -∫ (x : Space), (fderiv ℝ (fun x => x.ofLp j - c.ofLp j) x) (ee j) * G x
    refine ⟨i0.add i1,?_⟩
    --> ⊢ ∫ (x : Space), (fun x => G x + (x.ofLp j - c.ofLp j) * dd G (ee j) x) x = 0
    rw [integral_add i0 i1]; simp only [dd,this,d]; /-> ⊢ (∫ (a : Space), G a) + -∫ (x : Space), 1 * G x = 0 -/ simp
  have := ((H 0).add (H 1)).add (H 2)
  --> this : HI (fun x => G x + (x.ofLp 0 - c.ofLp 0) * dd G (ee 0) x + (G x + (x.ofLp 1 - c.ofLp 1) * dd G (ee 1) x) + (G x + (x.ofLp 2 - c.ofLp 2) * dd G (ee 2) x)) (0 + 0 + 0)
  simp only [add_zero] at this
  --> this : HI (fun x => G x + (x.ofLp 0 - c.ofLp 0) * dd G (ee 0) x + (G x + (x.ofLp 1 - c.ofLp 1) * dd G (ee 1) x) + (G x + (x.ofLp 2 - c.ofLp 2) * dd G (ee 2) x)) 0
  exact this.cg (.of_forall fun x=>by simp only [rd,Fin.sum_univ_three]; /-> x : Space  ⊢ G x + (x.ofLp 0 - c.ofLp 0) * dd G (ee 0) x + (G x + (x.ofLp 1 - c.ofLp 1) * dd G (ee 1) x) + (G x + (x.ofLp 2 - c.ofLp 2) * dd G (ee 2) x) = 3 * G x + ((x.ofLp 0 - c.ofLp 0) * dd G (ee 0) x + (x.ofLp 1 - c.ofLp 1) * dd G (ee 1) x + (x.ofLp 2 - c.ofLp 2) * dd G (ee 2) x) -/ ring)
noncomputable def ss (c:Space) (a:ℝ) (x:Space) := √(‖x-c‖^2+a^2)
lemma ss_p (c) {a:ℝ} (h:0<a) (x) : 0<ss c a x := by unfold ss; positivity
lemma ss_g (c a x) : ‖x-c‖ ≤ ss c a x := Real.le_sqrt_of_sq_le (by nlinarith)
lemma ss_0 (c x) : ss c 0 x=‖x-c‖ := by simp [ss]
@[fun_prop] lemma ss_c (c x) : Continuous fun a=>ss c a x := by unfold ss; fun_prop
lemma ss_s (c) {a:ℝ} (h:0<a) : Smo (ss c a) :=
  (((contDiff_id.sub contDiff_const).norm_sq ℝ).add contDiff_const).sqrt fun x=>by positivity
lemma ss_d (c) {a:ℝ} (h:0<a) (k x) : dd (ss c a) (ee k) x=(x k-c k)/ss c a x := by
  have := ((((hasFDerivAt_id (𝕜:=ℝ) x).sub_const c).norm_sq.add_const (a^2)).sqrt (by positivity)).fderiv
  --> this : fderiv ℝ (fun y => √(‖id y - c‖ ^ 2 + a ^ 2)) x = (1 / (2 * √(‖id x - c‖ ^ 2 + a ^ 2))) • 2 • (innerSL ℝ) (id x - c) ∘SL ContinuousLinearMap.id ℝ Space
  unfold dd ss; erw [this]; simp [ee,EuclideanSpace.inner_single_right]; /-> ⊢ (√(‖x - c‖ ^ 2 + a ^ 2))⁻¹ * 2⁻¹ * (2 * (x.ofLp k - c.ofLp k)) = (x.ofLp k - c.ofLp k) / √(‖x - c‖ ^ 2 + a ^ 2) -/ field_simp
lemma rd_of {f} {c x:Space} {b:ℝ} (h:∀k,dd f (ee k) x=b*(x k-c k)) : rd c f x=b*‖x-c‖^2 := by
  simp only [rd,h,nsq,Fin.sum_univ_three]; /-> ⊢ (x.ofLp 0 - c.ofLp 0) * (b * (x.ofLp 0 - c.ofLp 0)) + (x.ofLp 1 - c.ofLp 1) * (b * (x.ofLp 1 - c.ofLp 1)) + (x.ofLp 2 - c.ofLp 2) * (b * (x.ofLp 2 - c.ofLp 2)) = b * ((x.ofLp 0 - c.ofLp 0) ^ 2 + (x.ofLp 1 - c.ofLp 1) ^ 2 + (x.ofLp 2 - c.ofLp 2) ^ 2) -/ ring
lemma aep (c:Space) : ∀ᵐ x:Space,0<‖x-c‖ := by
  filter_upwards [Measure.ae_ne volume c] with x h
  simpa [sub_eq_zero]
lemma ibs {G} (c) (h:Smo G) (k:HasCompactSupport G) : HI (fun x=>(2*G x+rd c G x)/‖x-c‖) 0 := by
  have hc := h.continuous
  --> hc : Continuous G
  refine ⟨ic c (by unfold rd; fun_prop) (by unfold rd; csp k),?_⟩
  --> ⊢ ∫ (x : Space), (fun x => (2 * G x + rd c G x) / ‖x - c‖) x = 0
  let F := fun a x=>((3-(‖x-c‖/ss c a x)^2)*G x+rd c G x)/ss c a x
  have H : ∀ᶠ a in 𝓝[>] (0:ℝ),HI (F a) 0 := by
    filter_upwards [self_mem_nhdsWithin] with a (ha:0<a)
    --> a : ℝ;  ha : 0 < a
    have s : Smo fun x=>(ss c a x)⁻¹ := (ss_s c ha).inv fun x=>(ss_p c ha x).ne'
    refine (ibp c (s.mul h) (by csp k)).cg (.of_forall fun x=>?_)
    --> x : Space  ⊢ 3 * ((ss c a x)⁻¹ * G x) + rd c (fun x => (ss c a x)⁻¹ * G x) x = F a x
    have p := ss_p c ha x
    --> p : 0 < ss c a x
    rw [rd_mul s h,rd_of (f:=fun x=>(ss c a x)⁻¹) (b:= -1/ss c a x^3) (fun j=>by rw [dd_comp (ss_s c ha) (hasDerivAt_inv p.ne'),ss_d c ha]; /-> j : Fin 3  ⊢ -(ss c a x ^ 2)⁻¹ * ((x.ofLp j - c.ofLp j) / ss c a x) = -1 / ss c a x ^ 3 * (x.ofLp j - c.ofLp j) -/ ring)]
    --> ⊢ 3 * ((ss c a x)⁻¹ * G x) + ((ss c a x)⁻¹ * rd c G x + G x * (-1 / ss c a x ^ 3 * ‖x - c‖ ^ 2)) = F a x
    simp only [F]; /-> ⊢ … = ((3 - (‖x - c‖ / ss c a x) ^ 2) * G x + rd c G x) / ss c a x -/ ring
  refine tendsto_nhds_unique (tendsto_integral_filter_of_dominated_convergence (F:=F) (fun x=>(3*|G x|+|rd c G x|)/‖x-c‖) (H.mono fun a h=>h.1.1) (.of_forall fun a=>?_) (ic c (by unfold rd; fun_prop) (by unfold rd; csp k)) ?_) (tendsto_const_nhds.congr' (H.mono fun a h=>h.2.symm))
  --> a : ℝ  ⊢ ∀ᵐ (a_1 : Space), ‖F a a_1‖ ≤ (3 * |G a_1| + |rd c G a_1|) / ‖a_1 - c‖
  · filter_upwards [aep c] with x p
    --> x : Space;  p : 0 < ‖x - c‖  ⊢ ‖F a x‖ ≤ (3 * |G x| + |rd c G x|) / ‖x - c‖
    have g := ss_g c a x
    --> g : ‖x - c‖ ≤ ss c a x
    have q := p.trans_le g
    --> q : 0 < ss c a x
    have u := div_le_one_of_le₀ g q.le
    --> u : ‖x - c‖ / ss c a x ≤ 1
    have v := div_pos p q
    --> v : 0 < ‖x - c‖ / ss c a x
    simp only [F,norm_div,Real.norm_eq_abs,abs_of_pos q]
    --> ⊢ |(3 - (‖x - c‖ / ss c a x) ^ 2) * G x + rd c G x| / ss c a x ≤ (3 * |G x| + |rd c G x|) / ‖x - c‖
    gcongr
    --> ⊢ |(3 - (‖x - c‖ / ss c a x) ^ 2) * G x + rd c G x| ≤ 3 * |G x| + |rd c G x|
    refine (abs_add_le _ _).trans ?_
    --> ⊢ |(3 - (‖x - c‖ / ss c a x) ^ 2) * G x| + |rd c G x| ≤ 3 * |G x| + |rd c G x|
    rw [abs_mul]; gcongr; rw [abs_le]; /-> ⊢ -3 ≤ 3 - (‖x - c‖ / ss c a x) ^ 2 ∧ 3 - (‖x - c‖ / ss c a x) ^ 2 ≤ 3 -/ constructor <;> nlinarith
  --> ⊢ ∀ᵐ (a : Space), Tendsto (fun n => F n a) (𝓝[>] 0) (𝓝 ((2 * G a + rd c G a) / ‖a - c‖))
  · filter_upwards [aep c] with x p
    --> x : Space;  p : 0 < ‖x - c‖  ⊢ Tendsto (fun n => F n x) (𝓝[>] 0) (𝓝 ((2 * G x + rd c G x) / ‖x - c‖))
    have q : ss c 0 x≠0 := by rw [ss_0]; /-> ⊢ ‖x - c‖ ≠ 0 -/ exact p.ne'
    have : ContinuousAt (fun a=>F a x) 0 := by simp only [F]; /-> ⊢ ContinuousAt (fun a => ((3 - (‖x - c‖ / ss c a x) ^ 2) * G x + rd c G x) / ss c a x) 0 -/ fun_prop (disch:=exact q)
    convert this.tendsto.mono_left nhdsWithin_le_nhds using 2
    --> ⊢ (2 * G x + rd c G x) / ‖x - c‖ = F 0 x
    simp only [F,ss_0,div_self p.ne']; /-> ⊢ (2 * G x + rd c G x) / ‖x - c‖ = ((3 - 1 ^ 2) * G x + rd c G x) / ‖x - c‖ -/ ring
noncomputable def NN (f:Space→ℝ) := ∫x,f x^2
noncomputable def TT (f:Space→ℝ) := ∫x,∑k,dd f (ee k) x^2
noncomputable def CC (c:Space) (f:Space→ℝ) := ∫x,f x^2/‖x-c‖
section
variable {f:Space→ℝ} (h:Smo f) (k:HasCompactSupport f)
include h k
lemma hN : HI (fun x=>f x^2) (NN f) := hi (by have := h.continuous; /-> this : Continuous f  ⊢ Integrable (fun x => f x ^ 2) volume -/ intg k)
lemma hT : HI (fun x=>∑k,dd f (ee k) x^2) (TT f) := hi (by intg k)
lemma hC (c) : HI (fun x=>f x^2/‖x-c‖) (CC c f) := hi (ic c (h.continuous.pow 2) (by csp k))
omit h k in
lemma sqr (c x:Space) (p:0<‖x-c‖) (b:ℝ) : ∑j,(dd f (ee j) x+b*f x*(x j-c j)/‖x-c‖)^2=∑j,dd f (ee j) x^2+2*b*f x*rd c f x/‖x-c‖+b^2*f x^2 := by
  have : b^2*f x^2=b^2*f x^2*(‖x-c‖^2)/‖x-c‖/‖x-c‖ := by field_simp
  rw [this,nsq]; simp only [rd,Fin.sum_univ_three]; ring
lemma hyd (c:Space) (b:ℝ) : ∫x,∑j,(dd f (ee j) x+b*f x*(x j-c j)/‖x-c‖)^2=TT f+b^2*NN f-2*b*CC c f := by
  refine (((((hT h k).add ((hN h k).mul (b^2))).add ((hC h k c).mul (-2*b))).add ((ibs c (h.mul h) (by csp k)).mul b)).cg ?_).2.trans (by ring)
  --> ⊢ ∀ᵐ (x : Space), ∑ k, dd f (ee k) x ^ 2 + b ^ 2 * f x ^ 2 + -2 * b * (f x ^ 2 / ‖x - c‖) + b * ((2 * (f x * f x) + rd c (fun x => f x * f x) x) / ‖x - c‖) = …
  filter_upwards [aep c] with x p
  --> x : Space;  p : 0 < ‖x - c‖
  rw [sqr c x p,rd_mul h h]; /-> ⊢ … + b * ((2 * (f x * f x) + (f x * rd c f x + f x * rd c f x)) / ‖x - c‖) = ∑ j, dd f (ee j) x ^ 2 + 2 * b * f x * rd c f x / ‖x - c‖ + b ^ 2 * f x ^ 2 -/ ring
lemma hyl (c:Space) (b:ℝ) : 0 ≤ TT f+b^2*NN f-2*b*CC c f := by
  rw [← hyd h k]; /-> ⊢ 0 ≤ ∫ (x : Space), ∑ j, (dd f (ee j) x + b * f x * (x.ofLp j - c.ofLp j) / ‖x - c‖) ^ 2 -/ positivity
end
lemma hyu (c:Space) {b δ:ℝ} (hb:0<b) (hδ:0<δ) : ∃f,Smo f ∧ HasCompactSupport f ∧ 0<NN f ∧ TT f+b^2*NN f-2*b*CC c f<δ*NN f := by
  obtain ⟨χ,s,k,o,z⟩ : ∃χ:ℝ→ℝ,Smo χ ∧ HasCompactSupport χ ∧ χ 0=1 ∧ ∀t,2 ≤ t → χ t=0 := by
    let B : ContDiffBump (0:ℝ) := ⟨1,2,one_pos,one_lt_two⟩
    exact ⟨B,B.contDiff,B.hasCompactSupport,B.one_of_mem_closedBall (by simp [B]),fun t h=>B.zero_of_le_dist (by simpa [B] using h.trans (le_abs_self t))⟩
  have c0 := s.continuous
  --> c0 : Continuous χ
  have c1 := s.continuous_deriv (by simp)
  --> c1 : Continuous (deriv χ)
  obtain ⟨M,m⟩ := c0.bounded_above_of_compact_support k
  --> M : ℝ;  m : ∀ (x : ℝ), ‖χ x‖ ≤ M
  obtain ⟨L,l⟩ := c1.bounded_above_of_compact_support k.deriv
  --> L : ℝ;  l : ∀ (x : ℝ), ‖deriv χ x‖ ≤ L
  let P : ℝ×ℝ×ℝ×ℝ → ℝ := fun p=>((p.1*p.2.1-b*p.2.2.1)*p.2.2.2+b*p.2.2.1)^2-δ*p.2.2.1^2
  obtain ⟨B,hB⟩ := ((isCompact_closedBall (0:ℝ) 1).prod ((isCompact_closedBall (0:ℝ) L).prod ((isCompact_closedBall (0:ℝ) M).prod (isCompact_Icc (a:=(0:ℝ)) (b:=1))))).exists_bound_of_continuousOn (f:=P) (by fun_prop)
  --> B : ℝ
  --> hB : ∀ x ∈ Metric.closedBall 0 1 ×ˢ Metric.closedBall 0 L ×ˢ Metric.closedBall 0 M ×ˢ Set.Icc 0 1, ‖P x‖ ≤ B
  let F := fun a x=>P (a,deriv χ (a*ss c a x),χ (a*ss c a x),‖x-c‖/ss c a x)*Real.exp (-(b*ss c a x))^2
  have I : Integrable fun x:Space=>Real.exp (-(b*‖x‖))^2 := by
    rw [integrable_fun_norm_addHaar volume (f:=fun r=>Real.exp (-(b*r))^2)]
    --> ⊢ IntegrableOn (fun y => y ^ (Module.finrank ℝ Space - 1) • Real.exp (-(b * y)) ^ 2) (Set.Ioi 0) volume
    refine (integrableOn_rpow_mul_exp_neg_mul_rpow (s:=2) (p:=1) (b:=2*b) (by norm_num) (by norm_num) (by positivity)).congr_fun (fun r _=>?_) measurableSet_Ioi
    --> r : ℝ;  x✝ : r ∈ Set.Ioi 0
    --> ⊢ (fun x => x ^ 2 * Real.exp (-(2 * b) * x ^ 1)) r = r ^ (Module.finrank ℝ Space - 1) • Real.exp (-(b * r)) ^ 2
    simp [← Real.exp_nat_mul,mul_assoc]
  replace I := I.comp_sub_right c
  --> I : Integrable (fun t => Real.exp (-(b * ‖t - c‖)) ^ 2) volume
  have ct : ContinuousAt (fun a=>∫x,F a x) 0 := by
    refine continuousAt_of_dominated (.of_forall fun a=>Measurable.aestronglyMeasurable (by simp only [F,P,ss]; fun_prop)) ?_ (I.const_mul B) ?_
    --> ⊢ ∀ᶠ (x : ℝ) in 𝓝 0, ∀ᵐ (a : Space), ‖F x a‖ ≤ B * Real.exp (-(b * ‖a - c‖)) ^ 2
    · filter_upwards [Metric.closedBall_mem_nhds (0:ℝ) one_pos] with a ha
      --> a : ℝ;  ha : a ∈ Metric.closedBall 0 1
      --> ⊢ ∀ᵐ (a_1 : Space), ‖F a a_1‖ ≤ B * Real.exp (-(b * ‖a_1 - c‖)) ^ 2
      filter_upwards [aep c] with x p
      --> x : Space;  p : 0 < ‖x - c‖  ⊢ ‖F a x‖ ≤ B * Real.exp (-(b * ‖x - c‖)) ^ 2
      have g := ss_g c a x
      --> g : ‖x - c‖ ≤ ss c a x
      have q := p.trans_le g
      --> q : 0 < ss c a x
      have := hB (a,deriv χ (a*ss c a x),χ (a*ss c a x),‖x-c‖/ss c a x) ⟨ha,by simpa using l _,by simpa using m _,(div_pos p q).le,div_le_one_of_le₀ g q.le⟩
      --> this : ‖P (a, deriv χ (a * ss c a x), χ (a * ss c a x), ‖x - c‖ / ss c a x)‖ ≤ B
      have := (norm_nonneg _).trans this
      --> this : 0 ≤ B
      simp only [F,norm_mul,norm_pow,Real.norm_of_nonneg (Real.exp_nonneg _)]; /-> ⊢ ‖P (a, deriv χ (a * ss c a x), χ (a * ss c a x), ‖x - c‖ / ss c a x)‖ * Real.exp (-(b * ss c a x)) ^ 2 ≤ B * Real.exp (-(b * ‖x - c‖)) ^ 2 -/ gcongr
    --> ⊢ ∀ᵐ (a : Space), ContinuousAt (fun x => F x a) 0
    · filter_upwards [aep c] with x p
      --> x : Space;  p : 0 < ‖x - c‖  ⊢ ContinuousAt (fun x_1 => F x_1 x) 0
      have q : ss c 0 x≠0 := by rw [ss_0]; exact p.ne'
      simp only [F,P]; /-> ⊢ ContinuousAt (fun x_1 => (((x_1 * deriv χ (x_1 * ss c x_1 x) - b * χ (x_1 * ss c x_1 x)) * (‖x - c‖ / ss c x_1 x) + b * χ (x_1 * ss c x_1 x)) ^ 2 - δ * χ (x_1 * ss c x_1 x) ^ 2) * Real.exp (-(b * ss c x_1 x)) ^ 2) 0 -/ fun_prop (disch:=exact q)
  have ng : ∫x,F 0 x<0 := by
    have := integral_pos_of_integrable_nonneg_nonzero (x:=c) (by fun_prop) I (fun x=>sq_nonneg _) (by simp)
    --> this : 0 < ∫ (x : Space), Real.exp (-(b * ‖x - c‖)) ^ 2
    rw [(((hi I).mul (-δ)).cg (g:=F 0) ((aep c).mono fun x p=>by simp [F,P,o,ss_0,div_self p.ne'])).2]; /-> ⊢ -δ * ∫ (x : Space), Real.exp (-(b * ‖x - c‖)) ^ 2 < 0 -/ nlinarith
  obtain ⟨a,ha,H⟩ := (ct.eventually (gt_mem_nhds ng)).exists_gt
  --> a : ℝ;  ha : 0 < a;  H : ∫ (x : Space), F a x < 0
  let f := fun x=>χ (a*ss c a x)*Real.exp (-(b*ss c a x))
  have s1 := ss_s c ha
  --> s1 : ContDiff ℝ (↑⊤) (ss c a)
  have sf : Smo f := (s.comp (contDiff_const.mul s1)).mul (contDiff_const.mul s1).neg.exp
  have kf : HasCompactSupport f := HasCompactSupport.intro (isCompact_closedBall c (2/a)) fun x h=>by
    --> x : Space;  h : x ∉ Metric.closedBall c (2 / a)  ⊢ f x = 0
    simp [dist_eq_norm,div_lt_iff₀ ha] at h
    --> h : 2 < ‖x - c‖ * a
    simp [f,z (a*ss c a x) (by nlinarith [ss_g c a x])]
  have IF : Integrable (F a) := Integrable.of_integral_ne_zero (ne_of_lt H)
  have E : TT f+b^2*NN f-2*b*CC c f=(∫x,F a x)+δ*NN f := by
    rw [← hyd sf kf]
    --> ⊢ ∫ (x : Space), ∑ j, (dd f (ee j) x + b * f x * (x.ofLp j - c.ofLp j) / ‖x - c‖) ^ 2 = (∫ (x : Space), F a x) + δ * NN f
    refine (((hi IF).add ((hN sf kf).mul δ)).cg ?_).2
    --> ⊢ ∀ᵐ (x : Space), F a x + δ * f x ^ 2 = ∑ j, (dd f (ee j) x + b * f x * (x.ofLp j - c.ofLp j) / ‖x - c‖) ^ 2
    filter_upwards [aep c] with x p
    --> x : Space;  p : 0 < ‖x - c‖
    have d (v) : dd f v x=((a*deriv χ (a*ss c a x)-b*χ (a*ss c a x))*Real.exp (-(b*ss c a x)))*dd (ss c a) v x :=
      dd_comp s1 (g:=fun t=>χ (a*t)*Real.exp (-(b*t))) ((((s.differentiable (by simp) _).hasDerivAt.comp _ ((hasDerivAt_id' _).const_mul a)).mul ((hasDerivAt_id' _).const_mul b).fun_neg.exp).congr_deriv (by simp; ring)) v
    have q := ss_p c ha x
    --> q : 0 < ss c a x
    have this (j:Fin 3) : (dd f (ee j) x+b*f x*(x j-c j)/‖x-c‖)^2=(F a x+δ*f x^2)/‖x-c‖^2*(x j-c j)^2 := by
      rw [d,ss_d c ha]; simp only [F,P,f]; field_simp; /-> ⊢ (x.ofLp j - c.ofLp j) ^ 2 * ((a * deriv χ (a * ss c a x) - b * χ (a * ss c a x)) * ‖x - c‖ + ss c a x * b * χ (a * ss c a x)) ^ 2 = (x.ofLp j - c.ofLp j) ^ 2 * (((a * deriv χ (a * ss c a x) - b * χ (a * ss c a x)) * ‖x - c‖ + ss c a x * b * χ (a * ss c a x)) ^ 2 - ss c a x ^ 2 * χ (a * ss c a x) ^ 2 * δ + ss c a x ^ 2 * χ (a * ss c a x) ^ 2 * δ) -/ ring
    simp only [this]; rw [← Finset.mul_sum,Fin.sum_univ_three,← nsq]; /-> ⊢ F a x + δ * f x ^ 2 = (F a x + δ * f x ^ 2) / ‖x - c‖ ^ 2 * ‖x - c‖ ^ 2 -/ field_simp
  have H' : ∫x,F a x<0 := H
  exact ⟨f,sf,kf,by nlinarith [hyl sf kf c b],by linarith⟩
lemma far (R:ℝ) : ∃f,Smo f ∧ HasCompactSupport f ∧ 0<NN f ∧ TT f ≤ NN f/10^6 ∧ ∀x,‖x‖ ≤ R → f x=0 := by
  obtain ⟨f,s,k,p,h⟩ := hyu 0 (b:=1/10^4) (δ:=1/10^8) (by norm_num) (by norm_num)
  --> f : Space → ℝ;  s : ContDiff ℝ (↑⊤) f;  k : HasCompactSupport f;  p : 0 < NN f
  --> h : TT f + (1 / 10 ^ 4) ^ 2 * NN f - 2 * (1 / 10 ^ 4) * CC 0 f < 1 / 10 ^ 8 * NN f
  have := hyl s k 0 (2/10^4)
  --> this : 0 ≤ TT f + (2 / 10 ^ 4) ^ 2 * NN f - 2 * (2 / 10 ^ 4) * CC 0 f
  obtain ⟨M,-,m⟩ := k.exists_pos_le_norm
  --> M : ℝ;  m : ∀ (x : Space), M ≤ ‖x‖ → f x = 0
  obtain ⟨c,hc⟩ := NormedSpace.exists_lt_norm ℝ Space (M+R)
  --> c : Space;  hc : M + R < ‖c‖
  have a : NN (fun x=>f (x+c))=NN f := integral_add_right_eq_self (fun x=>f x^2) c
  have b : TT (fun x=>f (x+c))=TT f := by
    simp only [TT,dd,fderiv_comp_add_right]; /-> ⊢ ∫ (x : Space), ∑ x_1, (fderiv ℝ f (x + c)) (ee x_1) ^ 2 = ∫ (x : Space), ∑ k, (fderiv ℝ f x) (ee k) ^ 2 -/ exact integral_add_right_eq_self (fun x=>∑k,dd f (ee k) x^2) c
  refine ⟨fun x=>f (x+c),by fun_prop,k.comp_homeomorph (Homeomorph.addRight c),by linarith,by linarith,fun x h=>m _ ?_⟩
  --> x : Space;  h : ‖x‖ ≤ R  ⊢ M ≤ ‖x + c‖
  have := norm_sub_le (x+c) x
  --> this : ‖x + c - x‖ ≤ ‖x + c‖ + ‖x‖
  simp at this; /-> this : ‖c‖ ≤ ‖x + c‖ + ‖x‖ -/ linarith
noncomputable def cA : Space := !₂[0,0,-0.087]
noncomputable def cB : Space := !₂[0,0,0.613]
noncomputable def vv (x:Space) := 14/‖x-cA‖+2/‖x-cB‖
noncomputable def zz (a:ℝ) (x:Space) := (√(ss cA a x))⁻¹
section
variable {a:ℝ} (ha:0<a)
include ha
lemma zp (x) : 0<zz a x := by have := ss_p cA ha x; unfold zz; /-> this : 0 < ss cA a x  ⊢ 0 < (√(ss cA a x))⁻¹ -/ positivity
lemma zs : Smo (zz a) := ((ss_s cA ha).sqrt fun x=>(ss_p cA ha x).ne').inv fun x=>(Real.sqrt_pos.2 (ss_p cA ha x)).ne'
lemma ze (x) : ss cA a x=1/zz a x^2 := by simp [zz,(ss_p cA ha x).le]
lemma zr (x) : ‖x-cA‖*zz a x^2 ≤ 1 := by
  have := zp ha x
  --> this : 0 < zz a x
  rw [← le_div_iff₀ (by positivity),← ze ha]; /-> ⊢ ‖x - cA‖ ≤ ss cA a x -/ exact ss_g _ _ _
lemma zS {g:ℝ→ℝ} (h:∀z:ℝ,0 ≤ z → ContDiffAt ℝ (⊤:ℕ∞) g z) : Smo fun x=>g (zz a x) :=
  contDiff_iff_contDiffAt.2 fun x=>(h _ (zp ha x).le).comp x (zs ha).contDiffAt
lemma zD {g g':ℝ→ℝ} (h:∀z:ℝ,0 ≤ z → HasDerivAt g (g' z) z) (x k) : dd (fun x=>g (zz a x)) (ee k) x=(-g' (zz a x)*zz a x^5/2)*(x k-cA k) := by
  have p := ss_p cA ha x
  --> p : 0 < ss cA a x
  have : dd (zz a) (ee k) x=(-zz a x^3/2)*dd (ss cA a) (ee k) x :=
    dd_comp (ss_s cA ha) (g:=fun t=>(√t)⁻¹) (((Real.hasDerivAt_sqrt p.ne').inv (by positivity)).congr_deriv (by unfold zz; ring)) _
  rw [dd_comp (zs ha) (h _ (zp ha x).le),this,ss_d cA ha,ze ha]; simp; /-> ⊢ g' (zz a x) * (-zz a x ^ 3 / 2 * ((x.ofLp k - cA.ofLp k) * zz a x ^ 2)) = -(g' (zz a x) * zz a x ^ 5) / 2 * (x.ofLp k - cA.ofLp k) -/ ring
end
def Wt (w:Space→ℝ) := Smo w ∧ (∀x,0 ≤ w x) ∧ ∃M,∀x,w x ≤ M ∧ ∑k,dd w (ee k) x^2 ≤ M
lemma wt {e C η a} (c:Cert e C η) (hη:0 ≤ η) (ha:0<a) : Wt fun x=>c.w (zz a x)+η := by
  refine ⟨(zS ha c.sw).add contDiff_const,fun x=>by linarith [c.c0 _ (zp ha x).le],?_⟩
  --> ⊢ ∃ M, ∀ (x : Space), (fun x => c.w (zz a x) + η) x ≤ M ∧ ∑ k, dd (fun x => c.w (zz a x) + η) (ee k) x ^ 2 ≤ M
  obtain ⟨M,m⟩ := (isCompact_Icc (a:=0) (b:=(√a)⁻¹)).exists_bound_of_continuousOn (f:=fun z=>(c.w z+η,(deriv c.w z*z^3/2)^2)) (fun z h=>by
    --> z : ℝ;  h : z ∈ Set.Icc 0 (√a)⁻¹
    --> ⊢ ContinuousWithinAt (fun z => (c.w z + η, (deriv c.w z * z ^ 3 / 2) ^ 2)) (Set.Icc 0 (√a)⁻¹) z
    have := (c.sw z h.1).continuousAt
    --> this : ContinuousAt c.w z
    have : ContinuousAt (deriv c.w) z := ((c.sw z h.1).fderiv_right (m:=0) (by simp)).continuousAt.clm_apply continuousAt_const
    apply ContinuousAt.continuousWithinAt; /-> ⊢ ContinuousAt (fun z => (c.w z + η, (deriv c.w z * z ^ 3 / 2) ^ 2)) z -/ fun_prop)
  --> M : ℝ;  m : ∀ x ∈ Set.Icc 0 (√a)⁻¹, ‖(c.w x + η, (deriv c.w x * x ^ 3 / 2) ^ 2)‖ ≤ M
  refine ⟨M,fun x=>?_⟩
  --> x : Space
  have p := zp ha x
  --> p : 0 < zz a x
  have := norm_prod_le_iff.1 (m (zz a x) ⟨p.le,by unfold zz; gcongr; /-> ⊢ a ≤ ss cA a x -/ exact Real.le_sqrt_of_sq_le (by simp)⟩)
  --> this : ‖(c.w (zz a x) + η, (deriv c.w (zz a x) * zz a x ^ 3 / 2) ^ 2).1‖ ≤ M ∧ ‖(c.w (zz a x) + η, (deriv c.w (zz a x) * zz a x ^ 3 / 2) ^ 2).2‖ ≤ M
  refine ⟨(le_abs_self _).trans this.1,le_trans ?_ ((le_abs_self _).trans this.2)⟩
  --> ⊢ … ≤ (c.w (zz a x) + η, (deriv c.w (zz a x) * zz a x ^ 3 / 2) ^ 2).2
  have d (v) : dd (fun x=>c.w (zz a x)+η) v x=dd (fun x=>c.w (zz a x)) v x := by simp [dd]
  simp only [d,zD ha c.dw,(c.dw _ p.le).deriv]
  --> ⊢ ∑ x_1, (-c.w' (zz a x) * zz a x ^ 5 / 2 * (x.ofLp x_1 - cA.ofLp x_1)) ^ 2 ≤ (c.w' (zz a x) * zz a x ^ 3 / 2) ^ 2
  refine le_trans (le_of_eq ?_) (mul_le_of_le_one_right (sq_nonneg _) (pow_le_one₀ (n:=2) (by positivity) (zr ha x)))
  --> ⊢ … = … * (‖x - cA‖ * zz a x ^ 2) ^ 2
  simp only [mul_pow,nsq,Fin.sum_univ_three]; /-> ⊢ (-c.w' (zz a x) * zz a x ^ 5 / 2) ^ 2 * (x.ofLp 0 - cA.ofLp 0) ^ 2 + (-c.w' (zz a x) * zz a x ^ 5 / 2) ^ 2 * (x.ofLp 1 - cA.ofLp 1) ^ 2 + (-c.w' (zz a x) * zz a x ^ 5 / 2) ^ 2 * (x.ofLp 2 - cA.ofLp 2) ^ 2 = … * (((x.ofLp 0 - cA.ofLp 0) ^ 2 + (x.ofLp 1 - cA.ofLp 1) ^ 2 + (x.ofLp 2 - cA.ofLp 2) ^ 2) * (zz a x ^ 2) ^ 2) -/ ring
lemma pw {e C η a} (c:Cert e C η) (ha:0<a) (hs:a ≤ 1/10^21) (x) (p:0<‖x-cA‖) :
    Real.pi*spike a ‖x-cA‖  ≤  C+1/100+3*c.A (zz a x)-c.A' (zz a x)*zz a x^5/2*‖x-cA‖^2+(c.q (zz a x)-14*c.w (zz a x))/‖x-cA‖-c.q' (zz a x)*zz a x^5*‖x-cA‖/4-c.q (zz a x)^2/(2*c.w (zz a x))+e*c.w (zz a x) := by
  have q := zp ha x
  --> q : 0 < zz a x
  have u := zr ha x
  --> u : ‖x - cA‖ * zz a x ^ 2 ≤ 1
  have s : Real.pi*spike a ‖x-cA‖=3*a^2*zz a x^10/4 := by
    unfold spike; rw [← ss,ze ha]; /-> ⊢ Real.pi * (3 * a ^ 2 / (4 * Real.pi * (1 / zz a x ^ 2) ^ 5)) = 3 * a ^ 2 * zz a x ^ 10 / 4 -/ field_simp
  have t : (‖x-cA‖^2+a^2)*zz a x^4=1 := by
    rw [← Real.sq_sqrt (show 0 ≤ ‖x-cA‖^2+a^2 by positivity),← ss,ze ha]; /-> ⊢ (1 / zz a x ^ 2) ^ 2 * zz a x ^ 4 = 1 -/ field_simp
  rw [s]; clear s
  --> ⊢ 3 * a ^ 2 * zz a x ^ 10 / 4 ≤ …
  generalize zz a x=z at *; generalize ‖x-cA‖=r at *
  --> z : ℝ;  q : 0 < z;  r : ℝ;  p : 0 < r;  u : r * z ^ 2 ≤ 1;  t : (r ^ 2 + a ^ 2) * z ^ 4 = 1
  --> ⊢ 3 * a ^ 2 * z ^ 10 / 4 ≤ C + 1 / 100 + 3 * c.A z - c.A' z * z ^ 5 / 2 * r ^ 2 + (c.q z - 14 * c.w z) / r - c.q' z * z ^ 5 * r / 4 - c.q z ^ 2 / (2 * c.w z) + e * c.w z
  have w : 0<2*c.w z := by linarith [c.c0 z q.le]
  have h3 := (div_le_iff₀' w).2 (sub_nonneg.1 (c.c3 z q.le))
  --> h3 : c.q z ^ 2 / (2 * c.w z) ≤ 3 * c.A z - c.A' z * z / 2 + (c.q z - 14 * c.w z) * z ^ 2 - c.q' z * z ^ 3 / 4 + e * c.w z + C
  have h1 := mul_le_mul_of_nonneg_left ((le_div_iff₀' p).2 u) (c.c1 z q.le)
  --> h1 : (c.q z - 14 * c.w z) * z ^ 2 ≤ (c.q z - 14 * c.w z) * (1 / r)
  have h2 := mul_le_mul_of_nonneg_left u (mul_nonneg (c.c2 z q.le) (pow_pos q 3).le)
  --> h2 : (c.q' z + z - z) * z ^ 3 * (r * z ^ 2) ≤ (c.q' z + z - z) * z ^ 3 * 1
  have h4 := mul_nonneg (sq_nonneg a) (c.c4 z q.le)
  --> h4 : 0 ≤ a ^ 2 * (c.A' z * z ^ 5 / 2 - 3 * z ^ 10 / 4 + 10 ^ 40)
  have h5 : a^2*10^40 ≤ 1/100 := by nlinarith
  linear_combination h3+h1+h2/4+h4+h5+c.A' z*z/2*t
lemma phe {e C η a} (c:Cert e C η) (hη:0 ≤ η) (ha:0<a) (x) : c.w (zz a x)/‖x-cB‖ ≤ c.w (zz a x)/(2/5)+η/‖x-cB‖ := by
  have q := zp ha x
  --> q : 0 < zz a x
  have w : 0<c.w (zz a x) := by linarith [c.c0 _ q.le]
  rcases le_total (2/5) ‖x-cB‖ with h|h
  --> h : 2 / 5 ≤ ‖x - cB‖
  · exact le_add_of_le_of_nonneg (by gcongr) (by positivity)
  --> h : ‖x - cB‖ ≤ 2 / 5
  · have d : 7/10 ≤ ‖cB-cA‖ := by
      have : ‖cB-cA‖^2=49/100 := by rw [nsq]; simp [cA,cB]; /-> ⊢ (0.613 + 87e-3) ^ 2 = 49 / 100 -/ norm_num
      nlinarith [norm_nonneg (cB-cA)]
    have t := dist_triangle_left cB cA x
    --> t : dist cB cA ≤ dist x cB + dist x cA
    simp only [dist_eq_norm] at t
    --> t : ‖cB - cA‖ ≤ ‖x - cB‖ + ‖x - cA‖
    have r : 3/10 ≤ ‖x-cA‖ := by linarith
    have u : zz a x^2 ≤ 10/3 := by nlinarith [zr ha x,sq_nonneg (zz a x)]
    have := sub_nonneg.1 (c.c5 _ q.le (by nlinarith))
    --> this : c.w (zz a x) ≤ η
    exact le_add_of_nonneg_of_le (by positivity) (by gcongr)
lemma spc {a} (ha:0<a) : Continuous (spike a) := by
  unfold spike; exact continuous_const.div (by fun_prop) fun x=>by positivity
def OneB (w:Space→ℝ) (a e C:ℝ) := ∀f,Smo f → HasCompactSupport f →
  0 ≤ ∫x,w x*(∑k,dd f (ee k) x^2)/2+f x*(∑k,dd w (ee k) x*dd f (ee k) x)/2+(w x*(e-vv x)+C-Real.pi*spike a ‖x-cA‖)*f x^2
lemma one {e C η a} (c:Cert e C η) (hη:0 ≤ η) (ha:0<a) (hs:a ≤ 1/10^21) : OneB (fun x=>c.w (zz a x)+η) a (e+5) (C+1/100+(157-e)*η) := by
  intro f h k
  --> f : Space → ℝ;  h : ContDiff ℝ (↑⊤) f;  k : HasCompactSupport f
  --> ⊢ 0 ≤ ∫ (x : Space), ((fun x => c.w (zz a x) + η) x * ∑ k, dd f (ee k) x ^ 2) / 2 + (f x * ∑ k, dd (fun x => c.w (zz a x) + η) (ee k) x * dd f (ee k) x) / 2 + ((fun x => c.w (zz a x) + η) x * (e + 5 - vv x) + (C + 1 / 100 + (157 - e) * η) - Real.pi * spike a ‖x - cA‖) * f x ^ 2
  by_contra! n
  --> n : ∫ (x : Space), ((c.w (zz a x) + η) * ∑ k, dd f (ee k) x ^ 2) / 2 + (f x * ∑ k, dd (fun x => c.w (zz a x) + η) (ee k) x * dd f (ee k) x) / 2 + ((c.w (zz a x) + η) * (e + 5 - vv x) + (C + 1 / 100 + (157 - e) * η) - Real.pi * spike a ‖x - cA‖) * f x ^ 2 < 0
  --> ⊢ False
  have I := hi (Integrable.of_integral_ne_zero n.ne)
  have i1 := ibp cA ((zS ha c.sA).mul (h.mul h)) (by csp k)
  --> i1 : HI (fun x => 3 * (c.A (zz a x) * (f x * f x)) + rd cA (fun x => c.A (zz a x) * (f x * f x)) x) 0
  have i2 := ibs cA ((zS ha c.sq).mul (h.mul h)) (by csp k)
  --> i2 : HI (fun x => (2 * (c.q (zz a x) * (f x * f x)) + rd cA (fun x => c.q (zz a x) * (f x * f x)) x) / ‖x - cA‖) 0
  have i3 := ((((hT h k).mul (1/2)).add ((hN h k).mul 162)).add ((hC h k cA).mul (-14))).add ((hC h k cB).mul (-4))
  --> i3 : HI (fun x => 1 / 2 * ∑ k, dd f (ee k) x ^ 2 + 162 * f x ^ 2 + -14 * (f x ^ 2 / ‖x - cA‖) + -4 * (f x ^ 2 / ‖x - cB‖)) (1 / 2 * TT f + 162 * NN f + -14 * CC cA f + -4 * CC cB f)
  have := (((i1.mul (-1)).add (i2.mul (-1/2))).add (i3.mul η)).le I (by
    filter_upwards [aep cA] with x p
    --> x : Space;  p : 0 < ‖x - cA‖  ⊢ (long)
    have d : ∑j,dd (fun x=>c.w (zz a x)+η) (ee j) x*dd f (ee j) x= -4*c.A (zz a x)*rd cA f x := by
      have d (v) : dd (fun x=>c.w (zz a x)+η) v x=dd (fun x=>c.w (zz a x)) v x := by simp [dd]
      simp only [d,zD ha c.dw,rd,c.hA _ (zp ha x).le,Fin.sum_univ_three]; /-> ⊢ -c.w' (zz a x) * zz a x ^ 5 / 2 * (x.ofLp 0 - cA.ofLp 0) * dd f (ee 0) x + -c.w' (zz a x) * zz a x ^ 5 / 2 * (x.ofLp 1 - cA.ofLp 1) * dd f (ee 1) x + -c.w' (zz a x) * zz a x ^ 5 / 2 * (x.ofLp 2 - cA.ofLp 2) * dd f (ee 2) x = -4 * (c.w' (zz a x) * zz a x ^ 5 / 8) * ((x.ofLp 0 - cA.ofLp 0) * dd f (ee 0) x + (x.ofLp 1 - cA.ofLp 1) * dd f (ee 1) x + (x.ofLp 2 - cA.ofLp 2) * dd f (ee 2) x) -/ ring
    rw [d,rd_mul (zS ha c.sA) (h.mul h),rd_mul (zS ha c.sq) (h.mul h),rd_mul h h,rd_of (zD ha c.dA x),rd_of (zD ha c.dq x)]
    have w : 0<c.w (zz a x) := by linarith [c.c0 _ (zp ha x).le]
    have h1 := mul_le_mul_of_nonneg_left (pw c ha hs x p) (sq_nonneg (f x))
    --> h1 : f x ^ 2 * (Real.pi * spike a ‖x - cA‖) ≤ f x ^ 2 * (C + 1 / 100 + 3 * c.A (zz a x) - c.A' (zz a x) * zz a x ^ 5 / 2 * ‖x - cA‖ ^ 2 + (c.q (zz a x) - 14 * c.w (zz a x)) / ‖x - cA‖ - c.q' (zz a x) * zz a x ^ 5 * ‖x - cA‖ / 4 - c.q (zz a x) ^ 2 / (2 * c.w (zz a x)) + e * c.w (zz a x))
    --> ⊢ (long)
    have h2 := mul_le_mul_of_nonneg_left (phe c hη ha x) (sq_nonneg (f x))
    --> h2 : f x ^ 2 * (c.w (zz a x) / ‖x - cB‖) ≤ f x ^ 2 * (c.w (zz a x) / (2 / 5) + η / ‖x - cB‖)
    --> ⊢ (long)
    have h3 := mul_nonneg w.le (le_of_le_of_eq (by positivity) (sqr (f:=f) cA x p (c.q (zz a x)/c.w (zz a x))))
    --> h3 : 0 ≤ c.w (zz a x) * (∑ j, dd f (ee j) x ^ 2 + 2 * (c.q (zz a x) / c.w (zz a x)) * f x * rd cA f x / ‖x - cA‖ + (c.q (zz a x) / c.w (zz a x)) ^ 2 * f x ^ 2)
    --> ⊢ (long)
    unfold vv
    linear_combination (norm:=skip) h1+2*h2+h3/2
    apply le_of_eq; field_simp; ring)
  --> this : -1 * 0 + -1 / 2 * 0 + η * (1 / 2 * TT f + 162 * NN f + -14 * CC cA f + -4 * CC cB f) ≤ ∫ (x : Space), ((c.w (zz a x) + η) * ∑ k, dd f (ee k) x ^ 2) / 2 + (f x * ∑ k, dd (fun x => c.w (zz a x) + η) (ee k) x * dd f (ee k) x) / 2 + ((c.w (zz a x) + η) * (e + 5 - vv x) + (C + 1 / 100 + (157 - e) * η) - Real.pi * spike a ‖x - cA‖) * f x ^ 2
  nlinarith [mul_nonneg hη (hyl h k cA 18),mul_nonneg hη (hyl h k cB 18)]
abbrev XX := Fin 3→Space
abbrev YY := Fin 2→Space
def J (i:Fin 3) (p:Space) (y:YY) : XX := i.insertNth p y
@[simp] lemma J0 (i p y) : J i p y i=p := by simp [J]
@[simp] lemma J1 (i p y j) : J i p y (i.succAbove j)=y j := by simp [J]
@[simp] lemma J2 (i p y q) : update (J i p y) i q=J i q y := by simp [J]
lemma Jm (i:Fin 3) : MeasurePreserving (fun z:Space×YY=>J i z.1 z.2) (volume.prod volume) volume := (volume_preserving_piFinSuccAbove (fun _=>Space) i).symm
lemma Je (i:Fin 3) : MeasurableEmbedding (fun z:Space×YY=>J i z.1 z.2) := (MeasurableEquiv.piFinSuccAbove (fun _=>Space) i).symm.measurableEmbedding
lemma fu1 (i) {F:XX→ℝ} (h:∀y,0 ≤ ∫p,F (J i p y)) : 0 ≤ ∫x,F x := by
  rw [← (Jm i).integral_comp (Je i)]
  --> ⊢ 0 ≤ ∫ (x : Space × YY), F (J i x.1 x.2) ∂volume.prod volume
  by_contra! n
  --> n : ∫ (x : Space × YY), F (J i x.1 x.2) ∂volume.prod volume < 0  ⊢ False
  rw [integral_prod_symm _ (.of_integral_ne_zero n.ne)] at n
  --> n : ∫ (y : YY) (x : Space), F (J i (x, y).1 (x, y).2) < 0
  exact n.not_ge (integral_nonneg h)
lemma fu2 (i) {F:XX→ℝ} (h:∀p,0 ≤ ∫y,F (J i p y)) : 0 ≤ ∫x,F x := by
  rw [← (Jm i).integral_comp (Je i)]
  --> ⊢ 0 ≤ ∫ (x : Space × YY), F (J i x.1 x.2) ∂volume.prod volume
  by_contra! n
  --> n : ∫ (x : Space × YY), F (J i x.1 x.2) ∂volume.prod volume < 0  ⊢ False
  rw [integral_prod _ (.of_integral_ne_zero n.ne)] at n
  --> n : ∫ (x : Space) (y : YY), F (J i (x, y).1 (x, y).2) < 0
  exact n.not_ge (integral_nonneg h)
lemma icx {G:XX→ℝ} (h:Continuous G) (k:HasCompactSupport G) (i:Fin 3) (c:YY→Space) (hc:Continuous c) : Integrable fun x:XX=>G x/‖x i-c (fun j=>x (i.succAbove j))‖ := by
  obtain ⟨K,I,b⟩ := kerr
  --> K : Space → ℝ;  I : Integrable K volume;  b : ∀ (x : Space), 0 ≤ K x ∧ 1 / ‖x‖ ≤ 1 + K x
  obtain ⟨M,m⟩ := h.bounded_above_of_compact_support k
  --> M : ℝ;  m : ∀ (x : XX), ‖G x‖ ≤ M
  let S : Set YY := (fun (x:XX) j=>x (i.succAbove j)) '' tsupport G
  have hS : IsCompact S := IsCompact.image k (by fun_prop)
  have i1 : Integrable (S.indicator fun _=>M) := (continuous_const.continuousOn.integrableOn_compact hS).integrable_indicator hS.measurableSet
  --> i1 : Integrable (S.indicator fun x => M) volume
  have mp : MeasurePreserving (fun z:YY×Space=>(z.1,z.2-c z.1)) (volume.prod volume) (volume.prod volume) :=
    (MeasurePreserving.id volume).skew_product (g:=fun y p=>p-c y) (by fun_prop) (.of_forall fun y=>(measurePreserving_sub_right volume (c y)).map_eq)
  have i2 := (mp.integrable_comp_of_integrable (i1.mul_prod I)).swap
  --> i2 : Integrable (((fun z => S.indicator (fun x => M) z.1 * K z.2) ∘ fun z => (z.1, z.2 - c z.1)) ∘ Prod.swap) (volume.prod volume)
  have i3 := (Jm i).integrable_comp_of_integrable (h.integrable_of_hasCompactSupport k).norm
  --> i3 : Integrable ((fun a => ‖G a‖) ∘ fun z => J i z.1 z.2) (volume.prod volume)
  rw [← (Jm i).integrable_comp_emb (Je i)]
  --> ⊢ Integrable ((fun x => G x / ‖x i - c fun j => x (i.succAbove j)‖) ∘ fun z => J i z.1 z.2) (volume.prod volume)
  refine (i3.add i2).mono' (Measurable.comp (by fun_prop) (Jm i).measurable).aestronglyMeasurable (.of_forall fun ⟨p,y⟩=>?_)
  --> x✝ : Space × YY;  p : Space;  y : YY
  --> ⊢ ‖… (p, y)‖ ≤ (((fun a => ‖G a‖) ∘ fun z => J i z.1 z.2) + ((fun z => S.indicator (fun x => M) z.1 * K z.2) ∘ fun z => (z.1, z.2 - c z.1)) ∘ Prod.swap) (p, y)
  simp
  --> ⊢ |G (J i p y)| / ‖p - c fun j => y j‖ ≤ |G (J i p y)| + S.indicator (fun x => M) y * K (p - c y)
  by_cases hy : y∈S
  --> hy : y ∈ S
  · rw [Set.indicator_of_mem hy,div_eq_mul_one_div]
    --> ⊢ |G (J i p y)| * (1 / ‖p - c fun j => y j‖) ≤ |G (J i p y)| + M * K (p - c y)
    have : |G (J i p y)| ≤ M := m _
    nlinarith [b (p-c y),abs_nonneg (G (J i p y))]
  --> hy : y ∉ S
  · have : G (J i p y)=0 := image_eq_zero_of_notMem_tsupport fun t=>hy ⟨_,t,by simp⟩
    simp [this,hy]
noncomputable def Mo := molecule 3 2 nuclei
noncomputable def EE := Mo.groundEnergy
noncomputable def ev (i k:Fin 3) : XX := Pi.single i (ee k)
noncomputable def Ki (i) (f:XX→ℝ) (x) := (∑k,dd f (ev i k) x^2)/2
noncomputable def Ui (i:Fin 3) (x:XX) := 1/‖x i-x (i.succAbove 0)‖+1/‖x i-x (i.succAbove 1)‖-vv (x i)
noncomputable def Vr (y:YY) := 1/‖y 0-y 1‖-vv (y 0)-vv (y 1)+nuclearRepulsion nuclei-EE
noncomputable def qq (f:XX→ℝ) (x) := Ki 0 f x+Ki 1 f x+Ki 2 f x+(Mo.potential x-EE)*f x^2
noncomputable def Ri (i:Fin 3) (f:XX→ℝ) (x:XX) := Ki (i.succAbove 0) f x+Ki (i.succAbove 1) f x+Vr (fun j=>x (i.succAbove j))*f x^2
lemma pot (x) : Mo.potential x=1/‖x 0-x 1‖+1/‖x 0-x 2‖+1/‖x 1-x 2‖-vv (x 0)-vv (x 1)-vv (x 2)+nuclearRepulsion nuclei := by
  have a : Finset.Iio (0:Fin 3)=∅ := by decide
  have b : Finset.Iio (1:Fin 3)={0} := by decide
  have c : Finset.Iio (2:Fin 3)={0,1} := by decide
  simp only [Mo,molecule,coulomb,Fin.sum_univ_three,a,b,c]
  --> ⊢ ∑ x_1 ∈ ∅, 1 / ‖x 0 - x x_1‖ - (List.map (fun n => n.1 / ‖x 0 - n.2‖) nuclei).sum + (∑ x_1 ∈ {0}, 1 / ‖x 1 - x x_1‖ - (List.map (fun n => n.1 / ‖x 1 - n.2‖) nuclei).sum) + (∑ x_1 ∈ {0, 1}, 1 / ‖x 2 - x x_1‖ - (List.map (fun n => n.1 / ‖x 2 - n.2‖) nuclei).sum) + nuclearRepulsion nuclei = …
  simp [nuclei,vv,cA,cB,norm_sub_rev]; ring
lemma spl (i f x) : qq f x=Ki i f x+Ui i x*f x^2+Ri i f x := by
  fin_cases i <;> simp [qq,pot,Ui,Ri,Vr,Fin.succAbove,norm_sub_rev (x 1) (x 0),norm_sub_rev (x 2) (x 0),norm_sub_rev (x 2) (x 1)] <;> ring
section
variable {f:XX→ℝ} (h:Smo f) (k:HasCompactSupport f)
include h k
lemma iN : Integrable fun x=>f x^2 := by have := h.continuous; /-> this : Continuous f -/ intg k
lemma iK (i) : Integrable (Ki i f) := by unfold Ki; /-> ⊢ Integrable (fun x => (∑ k, dd f (ev i k) x ^ 2) / 2) volume -/ intg k
lemma iv (i) : Integrable fun x:XX=>vv (x i)*f x^2 := by
  have I := icx (G:=fun x=>f x^2) (h.continuous.pow 2) (by csp k) i
  --> I : ∀ (c : YY → Space), Continuous c → Integrable (fun x => f x ^ 2 / ‖x i - c fun j => x (i.succAbove j)‖) volume
  exact (((I (fun _=>cA) (by fun_prop)).const_mul 14).add ((I (fun _=>cB) (by fun_prop)).const_mul 2)).congr (.of_forall fun x=>by simp [vv]; /-> x : XX  ⊢ 14 * (f x ^ 2 / ‖x i - cA‖) + 2 * (f x ^ 2 / ‖x i - cB‖) = (14 / ‖x i - cA‖ + 2 / ‖x i - cB‖) * f x ^ 2 -/ ring)
lemma iO (i) : Integrable fun x=>Ki i f x+Ui i x*f x^2 := by
  have I := icx (G:=fun x=>f x^2) (h.continuous.pow 2) (by csp k) i
  --> I : ∀ (c : YY → Space), Continuous c → Integrable (fun x => f x ^ 2 / ‖x i - c fun j => x (i.succAbove j)‖) volume
  exact ((((iK h k i).add (I (·  0) (by fun_prop))).add (I (· 1) (by fun_prop))).sub (iv h k i)).congr (.of_forall fun x=>by simp [Ui]; /-> x : XX  ⊢ Ki i f x + f x ^ 2 / ‖x i - x (i.succAbove 0)‖ + f x ^ 2 / ‖x i - x (i.succAbove 1)‖ - vv (x i) * f x ^ 2 = Ki i f x + (‖x i - x (i.succAbove 0)‖⁻¹ + ‖x i - x (i.succAbove 1)‖⁻¹ - vv (x i)) * f x ^ 2 -/ ring)
lemma iq : Integrable (qq f) := by
  have I (i) := (((iO h k i).add (iK h k i)).sub (iv h k i)).div_const 2
  --> I : ∀ (i : Fin 3), Integrable (fun x => ((fun x => Ki i f x + Ui i x * f x ^ 2) + Ki i f - fun x => vv (x i) * f x ^ 2) x / 2) volume
  exact ((((I 0).add (I 1)).add (I 2)).add ((iN h k).const_mul (nuclearRepulsion nuclei-EE))).congr (.of_forall fun x=>by simp [qq,pot,Ui,Fin.succAbove,norm_sub_rev (x 1) (x 0),norm_sub_rev (x 2) (x 0),norm_sub_rev (x 2) (x 1)]; /-> x : XX  ⊢ (long) -/ ring)
lemma iR (i) : Integrable (Ri i f) := ((iq h k).sub (iO h k i)).congr (.of_forall fun x=>by simp [spl i])
lemma en : Mo.energy f=(∫x,qq f x)+EE*∫x,f x^2 := by
  refine (((hi (iq h k)).add ((hi (iN h k)).mul EE)).cg (.of_forall fun x=>?_)).2
  --> x : XX  ⊢ qq f x + EE * f x ^ 2 = kinetic Mo.mass f x + Mo.potential x * f x ^ 2
  simp only [qq,Ki,kinetic,Mo,molecule,dd,ev,ee,Fin.sum_univ_three]; ring
lemma slice (i y) : Smo (fun p=>f (J i p y)) ∧ HasCompactSupport (fun p=>f (J i p y)) ∧ ∀j p,dd (fun p=>f (J i p y)) (ee j) p=dd f (ev i j) (J i p y) := by
  refine ⟨?_,?_,fun j p=>?_⟩
  --> ⊢ ContDiff ℝ ↑⊤ fun p => f (J i p y)
  · simpa [comp_def] using h.comp (contDiff_update _ (J i 0 y) i)
  --> ⊢ HasCompactSupport fun p => f (J i p y)
  · exact HasCompactSupport.intro (IsCompact.image k (continuous_apply i)) fun p hp=>image_eq_zero_of_notMem_tsupport fun t=>hp ⟨_,t,by simp⟩
  --> j : Fin 3;  p : Space
  · have := ((h.differentiable (by simp) _).hasFDerivAt.comp p (hasFDerivAt_update (J i 0 y) (i:=i) p)).fderiv
    --> this : fderiv ℝ (f ∘ update (J i 0 y) i) p = fderiv ℝ f (update (J i 0 y) i p) ∘SL ContinuousLinearMap.pi (Pi.single i (ContinuousLinearMap.id ℝ Space))
    simp only [comp_def,J2] at this
    --> this : fderiv ℝ (fun x => f (J i x y)) p = fderiv ℝ f (J i p y) ∘SL …
    simp only [dd,this,ContinuousLinearMap.comp_apply]; congr 1; funext l
    --> l : Fin 3
    --> ⊢ (ContinuousLinearMap.pi (Pi.single i (ContinuousLinearMap.id ℝ Space))) (ee j) l = ev i j l
    by_cases e:l=i
    --> e : l = i
    · subst e; /-> this : fderiv ℝ (fun x => f (J l x y)) p = fderiv ℝ f (J l p y) ∘SL ContinuousLinearMap.pi (Pi.single l (ContinuousLinearMap.id ℝ Space))  ⊢ (ContinuousLinearMap.pi (Pi.single l (ContinuousLinearMap.id ℝ Space))) (ee j) l = ev l j l -/ simp [ev]
    --> e : ¬l = i
    · simp [ev,e]
end
lemma bdd : BddBelow (Mo.energy '' {f|Mo.IsState f}) := …  -- left out, as it's proved elsewhere
noncomputable def sw : XX ≃L[ℝ] XX := (LinearEquiv.funCongrLeft ℝ Space (Equiv.swap (0:Fin 3) 1)).toContinuousLinearEquiv
lemma swa (x i) : sw x i=x (Equiv.swap 0 1 i) := rfl
@[simp] lemma sw0 (x) : sw x 0=x 1 := rfl
@[simp] lemma sw1 (x) : sw x 1=x 0 := rfl
@[simp] lemma sw2 (x) : sw x 2=x 2 := rfl
@[simp] lemma sww (x) : sw (sw x)=x := by funext i; simp [swa]
lemma swi (F:XX→ℝ) : ∫x,F (sw x)=∫x,F x :=
  (volume_measurePreserving_piCongrLeft (fun _:Fin 3=>Space) (Equiv.swap 0 1)).symm.integral_comp' F
def An (f:XX→ℝ) := ∀x,f (sw x)= -f x
lemma pau (f) : Mo.Allowed f ↔ An f := by
  refine ⟨fun h=>h 0 1 (by decide) (by decide),fun h i j a b=>?_⟩
  --> h : An f;  i j : Fin 3;  a : i ≠ j;  b : ↑i < 2 ↔ ↑j < 2
  --> ⊢ ∀ (x : Fin 3 → Space), f (x ∘ ⇑(Equiv.swap i j)) = -f x
  have : Equiv.swap i j=Equiv.swap 0 1 := by revert i j; /-> ⊢ ∀ (i j : Fin 3), i ≠ j → (↑i < 2 ↔ ↑j < 2) → Equiv.swap i j = Equiv.swap 0 1 -/ decide
  rw [this]; /-> ⊢ ∀ (x : Fin 3 → Space), f (x ∘ ⇑(Equiv.swap 0 1)) = -f x -/ exact h
lemma nrm {f} (h:Smo f) (k:HasCompactSupport f) (a:An f) (x) (n:f x≠0) : ∃c:ℝ,0<c ∧ Mo.IsState fun x=>c*f x := by
  have p : 0<∫x,f x^2 := integral_pos_of_integrable_nonneg_nonzero (x:=x) (h.continuous.pow 2) (iN h k) (fun x=>sq_nonneg _) (by simpa)
  refine ⟨(√(∫x,f x^2))⁻¹,by positivity,contDiff_const.mul h,by csp k,(pau _).2 fun x=>by simp [a x],?_⟩
  --> ⊢ ∫ (x : Fin 3 → Space), (fun x => (√(∫ (x : XX), f x ^ 2))⁻¹ * f x) x ^ 2 = 1
  simp [mul_pow,integral_const_mul,p.le,p.ne']
lemma ddc (c:ℝ) (v x:XX) : dd (fun _=>c) v x=0 := by simp [dd]
lemma qpos {f} (h:Smo f) (k:HasCompactSupport f) (a:An f) : 0 ≤ ∫x,qq f x := by
  by_cases! z : ∀x,f x=0
  --> z : ∀ (x : XX), f x = 0
  · rw [funext z]; /-> ⊢ 0 ≤ ∫ (x : XX), qq (fun x => 0) x -/ simp [qq,Ki,ddc]
  --> z : ∃ x, f x ≠ 0
  obtain ⟨x,n⟩ := z
  --> x : XX;  n : f x ≠ 0
  obtain ⟨c,p,s⟩ := nrm h k a x n
  --> c : ℝ;  p : 0 < c;  s : Mo.IsState fun x => c * f x
  have : EE ≤ _ := csInf_le bdd ⟨_,s,rfl⟩
  --> this : EE ≤ Mo.energy fun x => c * f x
  have e (x) : qq (fun x=>c*f x) x=c^2*qq f x := by
    simp only [qq,Ki,dd_mul contDiff_const h,ddc,Fin.sum_univ_three]; ring
  rw [en s.1 s.2.1,s.2.2.2] at this
  --> this : EE ≤ (∫ (x : XX), qq (fun x => c * f x) x) + EE * 1
  simp only [e,integral_const_mul] at this
  --> this : EE ≤ (c ^ 2 * ∫ (a : XX), qq f a) + EE * 1
  exact nonneg_of_mul_nonneg_right (by linarith) (pow_pos p 2)
lemma nem : (Mo.energy '' {f|Mo.IsState f}).Nonempty := by
  let x : XX := ![ee 0,0,0]
  let B : ContDiffBump x := ⟨1,2,one_pos,one_lt_two⟩
  have s : Smo B := B.contDiff
  obtain ⟨c,-,h⟩ := nrm (f:=fun y=>(y 0 0-y 1 0)*(B y+B (sw y))) (ContDiff.mul (by fun_prop) (s.add (s.comp sw.contDiff))) (B.hasCompactSupport.add (B.hasCompactSupport.comp_homeomorph sw.toHomeomorph)).mul_left (fun y=>by simp; ring) x (mul_ne_zero (by simp [x,ee]) (by
    --> ⊢ ↑B x + ↑B (sw x) ≠ 0
    rw [B.one_of_mem_closedBall (by simp [B])]; /-> ⊢ 1 + ↑B (sw x) ≠ 0 -/ linarith [B.nonneg (x:=sw x)]))
  --> c : ℝ;  h : Mo.IsState fun x_1 => c * (((x_1 0).ofLp 0 - (x_1 1).ofLp 0) * (↑B x_1 + ↑B (sw x_1)))
  exact ⟨_,_,h,rfl⟩
lemma qdis {f:XX→ℝ} (h:Smo f) (k:HasCompactSupport f) (a:∀x,x∉tsupport f ∨ sw x∉tsupport f) : 0 ≤ ∫x,qq f x := by
  have h' : Smo fun x=>f (sw x) := h.comp sw.contDiff
  have k' : HasCompactSupport fun x=>f (sw x) := k.comp_homeomorph sw.toHomeomorph
  have := qpos (h.sub h') (k.sub k') (fun x=>by simp)
  --> this : 0 ≤ ∫ (x : XX), qq (fun x => f x - f (sw x)) x
  have d (v x) : dd (fun x=>f (sw x)) v x=dd f (sw v) (sw x) := congrArg (· v) (sw.comp_right_fderiv (f:=f) (x:=x))
  have d2 (v x) : dd (fun x=>f x-f (sw x)) v x=dd f v x-dd (fun x=>f (sw x)) v x := by
    simp [dd,fderiv_fun_sub (h.differentiable (by simp) x) (h'.differentiable (by simp) x)]
  have e (x) : qq (fun x=>f x-f (sw x)) x=qq f x+qq (fun x=>f (sw x)) x := by
    rcases a x with a|a <;> simp [qq,Ki,d2,d,(off a).1,(off a).2]
  have v (i j) : sw (ev i j)=ev (Equiv.swap 0 1 i) j := by funext l; /-> l : Fin 3  ⊢ sw (ev i j) l = ev ((Equiv.swap 0 1) i) j l -/ fin_cases i <;> fin_cases l <;> rfl
  have e2 (x) : qq (fun x=>f (sw x)) x=qq f (sw x) := by
    simp [qq,Ki,d,v,pot,Equiv.swap_apply_def,norm_sub_rev]; ring
  simp only [e] at this
  --> this : 0 ≤ ∫ (x : XX), qq f x + qq (fun x => f (sw x)) x
  rw [integral_add (iq h k) (iq h' k')] at this
  --> this : 0 ≤ (∫ (a : XX), qq f a) + ∫ (a : XX), qq (fun x => f (sw x)) a
  simp only [e2] at this
  --> this : 0 ≤ (∫ (a : XX), qq f a) + ∫ (a : XX), qq f (sw a)
  rw [swi (qq f)] at this; /-> this : 0 ≤ (∫ (a : XX), qq f a) + ∫ (x : XX), qq f x -/ linarith
lemma smi {w:Space→ℝ} (h:Smo w) (i) : Smo fun x:XX=>w (x i) := by fun_prop
lemma ddi {w:Space→ℝ} (h:Smo w) (i j k x) : dd (fun x:XX=>w (x i)) (ev j k) x=if j=i then dd w (ee k) (x i) else 0 := by
  unfold dd; erw [((h.differentiable (by simp) _).hasFDerivAt.comp x (hasFDerivAt_apply i x)).fderiv]
  --> ⊢ (fderiv ℝ w (x i) ∘SL ContinuousLinearMap.proj i) (ev j k) = if j = i then (fderiv ℝ w (x i)) (ee k) else 0
  by_cases e:j=i <;> simp [ev,e]
def Rest (i) (f:XX→ℝ) (e:ℝ) := ∀p,0 ≤ ∫y,Ri i f (J i p y)-e*f (J i p y)^2
lemma rest {f:XX→ℝ} (h:Smo f) (k:HasCompactSupport f) (i) {g} (s:Smo g) (c:HasCompactSupport g) (n:0<NN g) (e:ℝ)
    (b:∀y z,TT g/2+CC y g+CC z g-14*CC cA g+e*NN g ≤ 0)
    (H:∀p,let F:=fun x:XX=>g (x i)*f (update x i p); Smo F → HasCompactSupport F → 0 ≤ ∫x,qq F x) : Rest i f e := by
  intro p
  --> p : Space  ⊢ 0 ≤ ∫ (y : YY), Ri i f (J i p y) - e * f (J i p y) ^ 2
  let L : XX→L[ℝ]XX := ContinuousLinearMap.pi fun j=>if j=i then 0 else ContinuousLinearMap.proj j
  have u (x:XX) : update x i p=L x+Pi.single i p := by funext j; /-> j : Fin 3  ⊢ update x i p j = (L x + Pi.single i p) j -/ by_cases e:j=i <;> simp [L,e]
  have s2 : Smo fun x=>f (update x i p) := by simp only [u]; /-> ⊢ ContDiff ℝ ↑⊤ fun x => f (L x + Pi.single i p) -/ fun_prop
  let F:=fun x:XX=>g (x i)*f (update x i p)
  have sF : Smo F := (smi s i).mul s2
  have kF : HasCompactSupport F := HasCompactSupport.intro ((IsCompact.prod k c).image (continuous_update i)) fun x hx=>by
    --> x : XX;  hx : x ∉ (fun f => update f.1 i f.2) '' tsupport f ×ˢ tsupport g  ⊢ F x = 0
    by_contra z
    --> z : ¬F x = 0  ⊢ False
    exact hx ⟨(update x i p,x i),⟨subset_tsupport _ (right_ne_zero_of_mul z),subset_tsupport _ (left_ne_zero_of_mul z)⟩,by simp⟩
  have d (j l x) : dd (fun x=>f (update x i p)) (ev j l) x=if j=i then 0 else dd f (ev j l) (update x i p) := by
    simp only [u,dd]
    --> ⊢ (fderiv ℝ (fun x => f (L x + Pi.single i p)) x) (ev j l) = if j = i then 0 else (fderiv ℝ f (L x + Pi.single i p)) (ev j l)
    erw [((h.differentiable (by simp) _).hasFDerivAt.comp x (L.hasFDerivAt.add_const (Pi.single i p))).fderiv]
    --> ⊢ (fderiv ℝ f (L x + Pi.single i p) ∘SL L) (ev j l) = …
    have : L (ev j l)=if j=i then 0 else ev j l := by
      funext m; /-> m : Fin 3  ⊢ L (ev j l) m = (if j = i then 0 else ev j l) m -/ by_cases a:j=i <;> by_cases b:m=i <;> simp [L,ev,a,b]
    rw [ContinuousLinearMap.comp_apply,this]; /-> ⊢ (fderiv ℝ f (L x + Pi.single i p)) (if j = i then 0 else ev j l) = … -/ split_ifs <;> simp
  have dF (v x) : dd F v x=_ := dd_mul (smi s i) s2 v x
  --> dF : ∀ (v x : XX), dd F v x = g (x i) * dd (fun x => f (update x i p)) v x + f (update x i p) * dd (fun x => g (x i)) v x
  have q : 0 ≤ ∫x,qq F x := H p sF kF
  have i1 := ((hi (iO sF kF i)).add ((hi (iN sF kF)).mul e)).mul (-1)
  --> i1 : HI (fun x => -1 * (Ki i F x + Ui i x * F x ^ 2 + e * F x ^ 2)) (-1 * ((∫ (x : XX), Ki i F x + Ui i x * F x ^ 2) + e * ∫ (x : XX), F x ^ 2))
  have p1 := le_of_le_of_eq (fu1 i fun y=>by
    --> y : YY
    --> ⊢ 0 ≤ ∫ (p : Space), -1 * (Ki i F (J i p y) + Ui i (J i p y) * F (J i p y) ^ 2 + e * F (J i p y) ^ 2)
    have I := (((((((hT s c).mul (1/2)).add (hC s c (y 0))).add (hC s c (y 1))).add ((hC s c cA).mul (-14))).add ((hC s c cB).mul (-2))).add ((hN s c).mul e)).mul (-1)
    --> I : HI (fun x => -1 * (1 / 2 * ∑ k, dd g (ee k) x ^ 2 + g x ^ 2 / ‖x - y 0‖ + g x ^ 2 / ‖x - y 1‖ + -14 * (g x ^ 2 / ‖x - cA‖) + -2 * (g x ^ 2 / ‖x - cB‖) + e * g x ^ 2)) (-1 * (1 / 2 * TT g + CC (y 0) g + CC (y 1) g + -14 * CC cA g + -2 * CC cB g + e * NN g))
    refine le_of_le_of_eq (mul_nonneg (sq_nonneg _) ?_) ((I.mul (f (J i p y)^2)).cg (.of_forall fun x=>?_)).2.symm
    --> ⊢ 0 ≤ -1 * (1 / 2 * TT g + CC (y 0) g + CC (y 1) g + -14 * CC cA g + -2 * CC cB g + e * NN g)
    · have : 0 ≤ CC cB g := by unfold CC; /-> ⊢ 0 ≤ ∫ (x : Space), g x ^ 2 / ‖x - cB‖ -/ positivity
      linarith [b (y 0) (y 1)]
    --> x : Space
    --> ⊢ f (J i p y) ^ 2 * (-1 * (1 / 2 * ∑ k, dd g (ee k) x ^ 2 + g x ^ 2 / ‖x - y 0‖ + g x ^ 2 / ‖x - y 1‖ + -14 * (g x ^ 2 / ‖x - cA‖) + -2 * (g x ^ 2 / ‖x - cB‖) + e * g x ^ 2)) = -1 * (Ki i F (J i x y) + Ui i (J i x y) * F (J i x y) ^ 2 + e * F (J i x y) ^ 2)
    · simp only [Ki,dF,d,ddi s]; simp only [F,Ui,vv,J0,J1,J2,if_true,Fin.sum_univ_three]; ring) i1.2
  --> p1 : 0 ≤ -1 * ((∫ (x : XX), Ki i F x + Ui i x * F x ^ 2) + e * ∫ (x : XX), F x ^ 2)
  have i2 := ((hi (iq sF kF)).add i1).cg (g:=fun x=>Ri i F x-e*F x^2) (.of_forall fun x=>by rw [spl i]; /-> x : XX  ⊢ Ki i F x + Ui i x * F x ^ 2 + Ri i F x + -1 * (Ki i F x + Ui i x * F x ^ 2 + e * F x ^ 2) = Ri i F x - e * F x ^ 2 -/ ring)
  --> i2 : HI (fun x => Ri i F x - e * F x ^ 2) ((∫ (x : XX), qq F x) + -1 * ((∫ (x : XX), Ki i F x + Ui i x * F x ^ 2) + e * ∫ (x : XX), F x ^ 2))
  have p2 := (add_nonneg q p1).trans_eq i2.2.symm
  --> p2 : 0 ≤ ∫ (x : XX), (fun x => Ri i F x - e * F x ^ 2) x
  rw [← (Jm i).integral_comp (Je i)] at p2
  --> p2 : 0 ≤ ∫ (x : Space × YY), Ri i F (J i x.1 x.2) - e * F (J i x.1 x.2) ^ 2 ∂volume.prod volume
  refine nonneg_of_mul_nonneg_right (p2.trans_eq ?_) n
  --> ⊢ ∫ (x : Space × YY), Ri i F (J i x.1 x.2) - e * F (J i x.1 x.2) ^ 2 ∂volume.prod volume = NN g * …
  rw [NN,← integral_prod_mul]; congr 1; funext z
  --> z : Space × YY
  --> ⊢ Ri i F (J i z.1 z.2) - e * F (J i z.1 z.2) ^ 2 = g z.1 ^ 2 * (Ri i f (J i p z.2) - e * f (J i p z.2) ^ 2)
  simp only [Ri,Ki,dF,d,ddi s]; simp only [F,J0,J1,J2,Fin.succAbove_ne,if_false,Fin.sum_univ_three]; ring
lemma restD {f} (h:Mo.IsState f) : Rest 2 f (6699/100+5) := by
  obtain ⟨g,s,c,n,b⟩ := hyu cA (b:=12) (δ:=1/100) (by norm_num) (by norm_num)
  --> g : Space → ℝ;  s : ContDiff ℝ (↑⊤) g;  c : HasCompactSupport g;  n : 0 < NN g
  --> b : TT g + 12 ^ 2 * NN g - 2 * 12 * CC cA g < 1 / 100 * NN g
  refine rest h.1 h.2.1 2 s c n _ (fun y z=>by linarith [hyl s c y 12,hyl s c z 12]) fun p a b=>qpos a b fun x=>?_
  --> p : Space;  a : ContDiff ℝ ↑⊤ fun x => g (x 2) * f (update x 2 p)
  --> b : HasCompactSupport fun x => g (x 2) * f (update x 2 p);  x : XX
  --> ⊢ g (sw x 2) * f (update (sw x) 2 p) = -(g (x 2) * f (update x 2 p))
  have : update (sw x) 2 p=sw (update x 2 p) := by funext i; /-> i : Fin 3  ⊢ update (sw x) 2 p i = sw (update x 2 p) i -/ fin_cases i <;> rfl
  simp [this,(pau f).1 h.2.2.1 _]
lemma restU {f} (h:Mo.IsState f) (i j) (ne:j≠i) (e:∀x,sw x j=x i) : Rest i f (-501/100+5) := by
  obtain ⟨R,-,m⟩ := h.2.1.exists_pos_le_norm
  --> R : ℝ;  m : ∀ (x : Fin 3 → Space), R ≤ ‖x‖ → f x = 0
  obtain ⟨g,s,c,n,b,z⟩ := far (R+1)
  --> g : Space → ℝ;  s : ContDiff ℝ (↑⊤) g;  c : HasCompactSupport g;  n : 0 < NN g
  --> b : TT g ≤ NN g / 10 ^ 6;  z : ∀ (x : Space), ‖x‖ ≤ R + 1 → g x = 0
  have : 0 ≤ CC cA g := by unfold CC; /-> ⊢ 0 ≤ ∫ (x : Space), g x ^ 2 / ‖x - cA‖ -/ positivity
  refine rest h.1 h.2.1 i s c n _ (fun y z=>by linarith [hyl s c y (1/1000),hyl s c z (1/1000)]) fun p a b=>qdis a b fun x=>?_
  --> p : Space;  a : ContDiff ℝ ↑⊤ fun x => g (x i) * f (update x i p)
  --> b : HasCompactSupport fun x => g (x i) * f (update x i p);  x : XX
  --> ⊢ (x ∉ tsupport fun x => g (x i) * f (update x i p)) ∨ sw x ∉ tsupport fun x => g (x i) * f (update x i p)
  have S : tsupport (fun x:XX=>g (x i)*f (update x i p)) ⊆ {x|R+1 ≤ ‖x i‖}∩{x|‖x j‖ ≤ R} := by
    refine closure_minimal (fun x hx=>⟨?_,?_⟩) ((isClosed_le (by fun_prop) (by fun_prop)).inter (isClosed_le (by fun_prop) (by fun_prop)))
    --> hx : x ∈ support fun x => g (x i) * f (update x i p)  ⊢ x ∈ {x | R + 1 ≤ ‖x i‖}
    · exact le_of_not_ge (α:=ℝ) fun t=>left_ne_zero_of_mul hx (z _ t)
    --> hx : x ∈ support fun x => g (x i) * f (update x i p)  ⊢ x ∈ {x | ‖x j‖ ≤ R}
    · exact le_of_not_ge (α:=ℝ) fun t=>right_ne_zero_of_mul hx (m _ (t.trans (by simpa [ne] using norm_le_pi_norm (update x i p) j)))
  by_contra! t
  --> t : (x ∈ tsupport fun x => g (x i) * f (update x i p)) ∧ sw x ∈ tsupport fun x => g (x i) * f (update x i p)
  --> ⊢ False
  have a := (S t.1).1
  --> a : x ∈ {x | R + 1 ≤ ‖x i‖}
  have b := (S t.2).2
  --> b : sw x ∈ {x | ‖x j‖ ≤ R}
  simp [e] at a b; /-> a : R + 1 ≤ ‖x i‖;  b : ‖x i‖ ≤ R -/ linarith
noncomputable def BB (W f:XX→ℝ) (x) := W x*qq f x+f x*(∑i,∑k,dd W (ev i k) x*dd f (ev i k) x)/2
lemma iw {w} (W:Wt w) (i) {F:XX→ℝ} (h:Integrable F) : Integrable fun x:XX=>w (x i)*F x := by
  obtain ⟨s,p,M,m⟩ := W
  --> s : ContDiff ℝ (↑⊤) w;  p : ∀ (x : Space), 0 ≤ w x;  M : ℝ
  --> m : ∀ (x : Space), w x ≤ M ∧ ∑ k, dd w (ee k) x ^ 2 ≤ M
  exact h.bdd_mul (c:=M) (smi s i).continuous.aestronglyMeasurable (.of_forall fun x=>by rw [Real.norm_of_nonneg (p _)]; /-> x : XX  ⊢ w (x i) ≤ M -/ exact (m _).1)
lemma iB {w f} (W:Wt w) (i) (h:Smo f) (k:HasCompactSupport f) : Integrable (BB (fun x=>w (x i)) f) := by
  have := smi W.1 i
  --> this : ContDiff ℝ ↑⊤ fun x => w (x i)
  have := h.continuous
  --> this : Continuous f
  refine (iw W i (iq h k)).add ?_
  --> ⊢ Integrable (fun x => (f x * ∑ i_1, ∑ k, dd (fun x => w (x i)) (ev i_1 k) x * dd f (ev i_1 k) x) / 2) volume
  exact ((h.continuous.mul (continuous_finset_sum _ fun _ _=>continuous_finset_sum _ fun _ _=>(dd_c (smi W.1 i) _).mul (dd_c h _))).div_const 2).integrable_of_hasCompactSupport (by csp k)
noncomputable def rho (a:ℝ) (i:Fin 3) (f:XX→ℝ) := ∫x:XX,spike a ‖x i-cA‖*f x^2
lemma hrho {a f} (ha:0<a) (h:Mo.IsState f) (i) : HI (fun x:XX=>spike a ‖x i-cA‖*f x^2) (rho a i f) := by
  have := spc ha
  --> this : Continuous (spike a)
  have := h.1.continuous
  --> this : Continuous f
  exact hi (by intg h.2.1)
lemma den {w f a e C i} (ha:0<a) (W:Wt w) (O:OneB w a e C) (H:Mo.IsState f) (r:Rest i f e) : Real.pi*rho a i f ≤ C+∫x,BB (fun x=>w (x i)) f x := by
  have ⟨h,k,_,n⟩ := H
  --> h : ContDiff ℝ (↑⊤) f;  k : HasCompactSupport f;  left✝ : Mo.Allowed f
  --> n : ∫ (x : Fin 3 → Space), f x ^ 2 = 1
  have i1 : Integrable fun x:XX=>w (x i)*(Ri i f x-e*f x^2) := iw W i ((iR h k i).sub ((iN h k).const_mul e))
  have p1 : 0 ≤ ∫x:XX,w (x i)*(Ri i f x-e*f x^2) := fu2 i fun p=>by
    --> p : Space  ⊢ 0 ≤ ∫ (y : YY), w (J i p y i) * (Ri i f (J i p y) - e * f (J i p y) ^ 2)
    simp only [J0,integral_const_mul]; /-> ⊢ 0 ≤ w p * ∫ (a : YY), Ri i f (J i p a) - e * f (J i p a) ^ 2 -/ exact mul_nonneg (W.2.1 p) (r p)
  have i2 : Integrable fun x:XX=>w (x i)*((Ui i x+vv (x i))*f x^2) := iw W i ((((iO h k i).sub (iK h k i)).add (iv h k i)).congr (.of_forall fun x=>by simp; /-> x : XX  ⊢ Ui i x * f x ^ 2 + vv (x i) * f x ^ 2 = (Ui i x + vv (x i)) * f x ^ 2 -/ ring))
  have p2 : 0 ≤ ∫x:XX,w (x i)*((Ui i x+vv (x i))*f x^2) := integral_nonneg fun x=>mul_nonneg (W.2.1 _) (by simp only [Ui,sub_add_cancel]; /-> x : XX  ⊢ 0 ≤ (1 / ‖x i - x (i.succAbove 0)‖ + 1 / ‖x i - x (i.succAbove 1)‖) * f x ^ 2 -/ positivity)
  have I := (((hi (iB W i h k)).add (((hi i1).add (hi i2)).mul (-1))).add ((hi (iN h k)).mul C)).add ((hrho ha H i).mul (-Real.pi))
  --> I : HI (fun x => BB (fun x => w (x i)) f x + -1 * (w (x i) * (Ri i f x - e * f x ^ 2) + w (x i) * ((Ui i x + vv (x i)) * f x ^ 2)) + C * f x ^ 2 + -Real.pi * (spike a ‖x i - cA‖ * f x ^ 2)) (((∫ (x : XX), BB (fun x => w (x i)) f x) + -1 * ((∫ (x : XX), w (x i) * (Ri i f x - e * f x ^ 2)) + ∫ (x : XX), w (x i) * ((Ui i x + vv (x i)) * f x ^ 2)) + C * ∫ (x : XX), f x ^ 2) + -Real.pi * rho a i f)
  have := le_of_le_of_eq (fu1 i fun y=>by
    --> y : YY
    --> ⊢ 0 ≤ ∫ (p : Space), BB (fun x => w (x i)) f (J i p y) + -1 * (w (J i p y i) * (Ri i f (J i p y) - e * f (J i p y) ^ 2) + w (J i p y i) * ((Ui i (J i p y) + vv (J i p y i)) * f (J i p y) ^ 2)) + C * f (J i p y) ^ 2 + -Real.pi * (spike a ‖J i p y i - cA‖ * f (J i p y) ^ 2)
    obtain ⟨s,c,d⟩ := slice h k i y
    --> s : ContDiff ℝ ↑⊤ fun p => f (J i p y);  c : HasCompactSupport fun p => f (J i p y)
    --> d : ∀ (j : Fin 3) (p : Space), dd (fun p => f (J i p y)) (ee j) p = dd f (ev i j) (J i p y)
    refine (O _ s c).trans_eq ?_
    --> ⊢ ∫ (x : Space), (w x * ∑ k, dd (fun p => f (J i p y)) (ee k) x ^ 2) / 2 + (f (J i x y) * ∑ k, dd w (ee k) x * dd (fun p => f (J i p y)) (ee k) x) / 2 + (w x * (e - vv x) + C - Real.pi * spike a ‖x - cA‖) * f (J i x y) ^ 2 = …
    congr 1; funext p
    --> p : Space
    --> ⊢ (w p * ∑ k, dd (fun p => f (J i p y)) (ee k) p ^ 2) / 2 + (f (J i p y) * ∑ k, dd w (ee k) p * dd (fun p => f (J i p y)) (ee k) p) / 2 + (w p * (e - vv p) + C - Real.pi * spike a ‖p - cA‖) * f (J i p y) ^ 2 = …
    simp only [BB,d,spl i,ddi W.1]
    --> ⊢ (w p * ∑ x, dd f (ev i x) (J i p y) ^ 2) / 2 + (f (J i p y) * ∑ x, dd w (ee x) p * dd f (ev i x) (J i p y)) / 2 + … = w (J i p y i) * (Ki i f (J i p y) + Ui i (J i p y) * f (J i p y) ^ 2 + Ri i f (J i p y)) + (f (J i p y) * ∑ x, ∑ x_1, (if x = i then dd w (ee x_1) (J i p y i) else 0) * dd f (ev x x_1) (J i p y)) / 2 + … + C * f (J i p y) ^ 2 + …
    rw [Finset.sum_comm]
    --> ⊢ … = … + (f (J i p y) * ∑ y_1, ∑ x, (if x = i then dd w (ee y_1) (J i p y i) else 0) * dd f (ev x y_1) (J i p y)) / 2 + … + C * f (J i p y) ^ 2 + …
    simp [Ki]; ring) I.2
  --> this : 0 ≤ ((∫ (x : XX), BB (fun x => w (x i)) f x) + -1 * ((∫ (x : XX), w (x i) * (Ri i f x - e * f x ^ 2)) + ∫ (x : XX), w (x i) * ((Ui i x + vv (x i)) * f x ^ 2)) + C * ∫ (x : XX), f x ^ 2) + -Real.pi * rho a i f
  rw [n] at this; /-> this : 0 ≤ … + C * 1 + -Real.pi * rho a i f -/ linarith
lemma var {W:XX→ℝ} (s:Smo W) (y:∀x,W (sw x)=W x) (M:ℝ) (hM:0<M) (m:∀x,W x ≤ M ∧ ∑i,∑k,dd W (ev i k) x^2 ≤ M) :
    ∃ε>0,∀f,Mo.IsState f → Mo.energy f ≤ EE+ε → ∫x,BB W f x ≤ 1 := by
  obtain ⟨t,p,tm⟩ : ∃t:ℝ,0<t ∧ t*M=1/2 := ⟨1/(2*M),by positivity,by field_simp⟩
  refine ⟨t/2,by positivity,fun f ⟨h,k,a,n⟩ E=>?_⟩
  --> f : (Fin 3 → Space) → ℝ;  x✝ : Mo.IsState f;  E : Mo.energy f ≤ EE + t / 2;  h : ContDiff ℝ (↑⊤) f
  --> k : HasCompactSupport f;  a : Mo.Allowed f;  n : ∫ (x : Fin 3 → Space), f x ^ 2 = 1
  by_contra! N
  --> N : 1 < ∫ (x : XX), BB W f x  ⊢ False
  have I := hi (Integrable.of_integral_ne_zero (one_pos.trans N).ne')
  --> I : HI (BB W f) (∫ (x : XX), BB W f x)
  rw [en h k,n] at E
  --> E : (∫ (x : XX), qq f x) + EE * 1 ≤ EE + t / 2
  have u (x) : 1/2 ≤ 1-t*W x := by nlinarith [(m x).1]
  have u0 (x) : 0<1-t*W x := by linarith [u x]
  let g := fun x=>√(1-t*W x)
  have sg : Smo g := (contDiff_const.sub (contDiff_const.mul s)).sqrt fun x=>(u0 x).ne'
  have kg : HasCompactSupport fun x=>g x*f x := by csp k
  have q := qpos (sg.mul h) kg (fun x=>by simp [g,y,(pau f).1 a x])
  --> q : 0 ≤ ∫ (x : XX), qq (fun x => g x * f x) x
  have := (hi (iq (sg.mul h) kg)).le' (((hi (iq h k)).add (I.mul (-t))).add ((hi (iN h k)).mul (t/8))) (fun x=>by
    --> x : XX  ⊢ qq (fun x => g x * f x) x ≤ qq f x + -t * BB W f x + t / 8 * f x ^ 2
    have gp : 0<g x := Real.sqrt_pos.2 (u0 x)
    have g2 : g x^2=1-t*W x := Real.sq_sqrt (u0 x).le
    have d (v) : dd g v x= -(t*1)/(2*g x)*dd W v x := dd_comp s ((((hasDerivAt_id' _).const_mul t).const_sub 1).sqrt (u0 x).ne') v
    have b : t*(∑i,∑k,dd W (ev i k) x^2)/g x^2 ≤ 1 := div_le_one_of_le₀ (by nlinarith [(m x).2,u x]) (sq_nonneg _)
    have b2 := mul_le_mul_of_nonneg_left b (show 0 ≤ t/8*f x^2 by positivity)
    --> b2 : t / 8 * f x ^ 2 * ((t * ∑ i, ∑ k, dd W (ev i k) x ^ 2) / g x ^ 2) ≤ t / 8 * f x ^ 2 * 1
    linear_combination (norm:=skip) b2+qq f x*g2
    --> ⊢ qq (fun x => g x * f x) x + (t / 8 * f x ^ 2 * 1 + qq f x * (1 - t * W x)) - (… + (t / 8 * f x ^ 2 * ((t * ∑ i, ∑ k, dd W (ev i k) x ^ 2) / g x ^ 2) + qq f x * g x ^ 2)) ≤ 0
    apply le_of_eq
    --> ⊢ qq (fun x => g x * f x) x + (t / 8 * f x ^ 2 * 1 + qq f x * (1 - t * W x)) - (qq f x + -t * BB W f x + t / 8 * f x ^ 2 + (t / 8 * f x ^ 2 * ((t * ∑ i, ∑ k, dd W (ev i k) x ^ 2) / g x ^ 2) + qq f x * g x ^ 2)) = 0
    simp only [BB,qq,Ki,dd_mul sg h,d,Fin.sum_univ_three]; field_simp; ring)
  --> this : ∫ (x : XX), qq (fun x => g x * f x) x ≤ ((∫ (x : XX), qq f x) + -t * ∫ (x : XX), BB W f x) + t / 8 * ∫ (x : XX), f x ^ 2
  rw [n] at this; /-> this : ∫ (x : XX), qq (fun x => g x * f x) x ≤ ((∫ (x : XX), qq f x) + -t * ∫ (x : XX), BB W f x) + t / 8 * 1 -/ nlinarith
lemma bD {a C η} (c:Cert (6699/100) C η) (hη:0 ≤ η) (ha:0<a) (hs:a ≤ 1/10^21) : ∃ε>0,∀f,Mo.IsState f → Mo.energy f ≤ EE+ε → Real.pi*rho a 2 f ≤ C+90.01*η+1.01 := by
  obtain ⟨w,W,O⟩ : ∃w,Wt w ∧ OneB w a _ _ := ⟨_,wt c hη ha,one c hη ha hs⟩
  --> w : Space → ℝ;  W : Wt w;  O : OneB w a (6699 / 100 + 5) (C + 1 / 100 + (157 - 6699 / 100) * η)
  have ⟨s,p,M,m⟩ := W
  --> s : ContDiff ℝ (↑⊤) w;  p : ∀ (x : Space), 0 ≤ w x;  M : ℝ
  --> m : ∀ (x : Space), w x ≤ M ∧ ∑ k, dd w (ee k) x ^ 2 ≤ M
  obtain ⟨ε,e,H⟩ := var (smi s 2) (by simp) (M+1) (by linarith [p 0,(m 0).1]) (fun x=>by
    --> x : XX  ⊢ w (x 2) ≤ M + 1 ∧ ∑ i, ∑ k, dd (fun x => w (x 2)) (ev i k) x ^ 2 ≤ M + 1
    simp [ddi s]; /-> ⊢ w (x 2) ≤ M + 1 ∧ ∑ x_1, dd w (ee x_1) (x 2) ^ 2 ≤ M + 1 -/ constructor <;> linarith [m (x 2)])
  --> ε : ℝ;  e : ε > 0
  --> H : ∀ (f : (Fin 3 → Space) → ℝ), Mo.IsState f → Mo.energy f ≤ EE + ε → ∫ (x : XX), BB (fun x => w (x 2)) f x ≤ 1
  exact ⟨ε,e,fun f h E=>by linarith [H f h E,den ha W O h (restD h)]⟩
lemma bU {a C η} (c:Cert (-501/100) C η) (hη:0 ≤ η) (ha:0<a) (hs:a ≤ 1/10^21) : ∃ε>0,∀f,Mo.IsState f → Mo.energy f ≤ EE+ε → Real.pi*(rho a 0 f+rho a 1 f) ≤ 2*(C+162.01*η)+1.02 := by
  obtain ⟨w,W,O⟩ : ∃w,Wt w ∧ OneB w a _ _ := ⟨_,wt c hη ha,one c hη ha hs⟩
  --> w : Space → ℝ;  W : Wt w;  O : OneB w a (-501 / 100 + 5) (C + 1 / 100 + (157 - -501 / 100) * η)
  have ⟨s,p,M,m⟩ := W
  --> s : ContDiff ℝ (↑⊤) w;  p : ∀ (x : Space), 0 ≤ w x;  M : ℝ
  --> m : ∀ (x : Space), w x ≤ M ∧ ∑ k, dd w (ee k) x ^ 2 ≤ M
  have d (v x) : dd (fun x:XX=>w (x 0)+w (x 1)) v x=dd (fun x:XX=>w (x 0)) v x+dd (fun x:XX=>w (x 1)) v x := by
    simp [dd,fderiv_fun_add ((smi s 0).differentiable (by simp) x) ((smi s 1).differentiable (by simp) x)]
  obtain ⟨ε,e,H⟩ := var ((smi s 0).add (smi s 1)) (by simp [add_comm]) (2*M+1) (by linarith [p 0,(m 0).1]) (fun x=>by
    --> x : XX
    --> ⊢ w (x 0) + w (x 1) ≤ 2 * M + 1 ∧ ∑ i, ∑ k, dd (fun x => w (x 0) + w (x 1)) (ev i k) x ^ 2 ≤ 2 * M + 1
    rw [Fin.sum_univ_three]; simp [d,ddi s]; /-> ⊢ w (x 0) + w (x 1) ≤ 2 * M + 1 ∧ ∑ x_1, dd w (ee x_1) (x 0) ^ 2 + ∑ x_1, dd w (ee x_1) (x 1) ^ 2 ≤ 2 * M + 1 -/ constructor <;> linarith [m (x 0),m (x 1)])
  --> ε : ℝ;  e : ε > 0
  --> H : ∀ (f : (Fin 3 → Space) → ℝ), Mo.IsState f → Mo.energy f ≤ EE + ε → ∫ (x : XX), BB (fun x => w (x 0) + w (x 1)) f x ≤ 1
  refine ⟨ε,e,fun f h E=>?_⟩
  --> f : (Fin 3 → Space) → ℝ;  h : Mo.IsState f;  E : Mo.energy f ≤ EE + ε
  have := (((hi (iB W 0 h.1 h.2.1)).add (hi (iB W 1 h.1 h.2.1))).cg (g:=BB (fun x=>w (x 0)+w (x 1)) f) (.of_forall fun x=>by simp only [BB,d,Fin.sum_univ_three]; ring)).2
  --> this : ∫ (x : XX), BB (fun x => w (x 0) + w (x 1)) f x = (∫ (x : XX), BB (fun x => w (x 0)) f x) + ∫ (x : XX), BB (fun x => w (x 1)) f x
  linarith [H f h E,den ha W O h (restU h 0 1 (by decide) sw1),den ha W O h (restU h 1 0 (by decide) sw0)]
lemma fin {C η C' η' L U} (c:Cert (6699/100) C η) (c':Cert (-501/100) C' η') (V:ℝ) (H:0 ≤ η ∧ 0 ≤ η' ∧ C+90.01*η+1.01 ≤ 3.141592*L ∧ 2*(C'+162.01*η')+1.02 ≤ 3.141592*U ∧ U<V) : Claim (-L) ∧ ¬Claim V := by
  obtain ⟨h1,h2,h3,h4,h5⟩ := H
  --> h1 : 0 ≤ η;  h2 : 0 ≤ η';  h3 : C + 90.01 * η + 1.01 ≤ 3.141592 * L
  --> h4 : 2 * (C' + 162.01 * η') + 1.02 ≤ 3.141592 * U;  h5 : U < V
  let A := fun a=>mean (N:=3) (spinSum 2 fun y=>spike a ‖y-cA‖)
  have B : ∀ᶠ a in 𝓝[>] (0:ℝ),-L ≤ Mo.groundValue (A a) ∧ Mo.groundValue (A a) ≤ U := by
    filter_upwards [Ioc_mem_nhdsGT (show (0:ℝ)<1/10^21 by norm_num)] with a ⟨ha,hs⟩
    --> a : ℝ;  ha : 0 < a;  hs : a ≤ 1 / 10 ^ 21
    obtain ⟨e,p,D⟩ := bD c h1 ha hs
    --> e : ℝ;  p : e > 0
    --> D : ∀ (f : (Fin 3 → Space) → ℝ), Mo.IsState f → Mo.energy f ≤ EE + e → Real.pi * rho a 2 f ≤ C + 90.01 * η + 1.01
    obtain ⟨e',p',D'⟩ := bU c' h2 ha hs
    --> e' : ℝ;  p' : e' > 0
    --> D' : ∀ (f : (Fin 3 → Space) → ℝ), Mo.IsState f → Mo.energy f ≤ EE + e' → Real.pi * (rho a 0 f + rho a 1 f) ≤ 2 * (C' + 162.01 * η') + 1.02
    have E (f) (h:Mo.IsState f) : A a f=rho a 0 f+rho a 1 f+(-1)*rho a 2 f :=
      ((((hrho ha h 0).add (hrho ha h 1)).add ((hrho ha h 2).mul (-1))).cg (.of_forall fun x=>by simp [spinSum,Fin.sum_univ_three]; ring)).2
    have P (i f) : 0 ≤ rho a i f := by unfold rho spike; /-> ⊢ 0 ≤ ∫ (x : XX), 3 * a ^ 2 / (4 * Real.pi * √(‖x i - cA‖ ^ 2 + a ^ 2) ^ 5) * f x ^ 2 -/ positivity
    have Q (i f) := mul_le_mul_of_nonneg_right Real.pi_gt_d6.le (P i f)
    --> Q : ∀ (i : Fin 3) (f : XX → ℝ), 3.141592 * rho a i f ≤ Real.pi * rho a i f
    let S := {b|∃ε>0,∀f,Mo.IsState f → Mo.energy f ≤ EE+ε → b ≤ A a f}
    have l : -L∈S := ⟨e,p,fun f h k=>by linarith [E f h,D f h k,P 0 f,P 1 f,Q 2 f]⟩
    have u : ∀b∈S,b ≤ U := by
      rintro b ⟨d,q,H⟩
      --> b d : ℝ;  q : d > 0;  H : ∀ (f : (Fin 3 → Space) → ℝ), Mo.IsState f → Mo.energy f ≤ EE + d → b ≤ A a f
      obtain ⟨_,⟨f,h,rfl⟩,k⟩ := exists_lt_of_csInf_lt nem (lt_add_of_pos_right EE (lt_min q p'))
      --> f : (Fin 3 → Space) → ℝ;  h : f ∈ {f | Mo.IsState f};  k : Mo.energy f < EE + min d e'
      linarith [H f h (by linarith [min_le_left d e']),D' f h (by linarith [min_le_right d e']),E f h,Q 0 f,Q 1 f,P 2 f]
    exact ⟨le_csSup ⟨U,u⟩ l,csSup_le ⟨_,l⟩ u⟩
  have l := B.mono fun _ h=>h.1
  --> l : ∀ᶠ (x : ℝ) in 𝓝[>] 0, -L ≤ Mo.groundValue (A x)
  have u := B.mono fun _ h=>h.2
  --> u : ∀ᶠ (x : ℝ) in 𝓝[>] 0, Mo.groundValue (A x) ≤ U
  have : quantity ≤ U := liminf_le_of_frequently_le u.frequently (isBoundedUnder_of_eventually_ge l)
  exact ⟨le_liminf_of_le (isCoboundedUnder_ge_of_eventually_le _ u) l,not_le.2 (this.trans_lt h5)⟩
theorem main : Facts → Claim (-1510.9) ∧ ¬Claim (5028.63) :=
  fun _ => fin (U:=5028.62) certD certU _ (by norm_num)
```
